# Zero-point energy of NHO: bounds proved in Lean

## Problem

I want rigorous lower and upper bounds on an exact zero-point energy, in hartree. The system is NHO, made of 16 electrons, one triton, one nitrogen-14 nucleus and one oxygen-16 nucleus, in any arrangement. The quantity is the infimum of its spectrum, less the infimum over all positions of the ground-state energy with the nuclei clamped. The Hamiltonian is the nonrelativistic Coulomb one for point charges, with no other interaction. The Lean file below gives the masses in electron masses. Any total spin is allowed: the file shares identical particles evenly among their spin projections, which loses no energy level.

## Result

The exact value is between 0 and 1.7448.

## The claim in Lean 4

```lean
import Mathlib

open MeasureTheory

abbrev Space := EuclideanSpace ℝ (Fin 3)

/-- `N` quantum particles: their masses, their potential energy, and a condition on their wave function. -/
structure Particles (N : ℕ) where
  mass : Fin N → ℝ
  potential : (Fin N → Space) → ℝ
  Allowed : ((Fin N → Space) → ℝ) → Prop

def Particles.IsState {N : ℕ} (S : Particles N) (ψ : (Fin N → Space) → ℝ) : Prop :=
  ContDiff ℝ (⊤ : ℕ∞) ψ ∧ HasCompactSupport ψ ∧ S.Allowed ψ ∧ ∫ x, ψ x ^ 2 = 1

noncomputable def kinetic {N : ℕ} (mass : Fin N → ℝ) (ψ : (Fin N → Space) → ℝ)
    (x : Fin N → Space) : ℝ :=
  ∑ i, ∑ k, fderiv ℝ ψ x (Pi.single i (EuclideanSpace.single k 1)) ^ 2 / (2 * mass i)

noncomputable def Particles.energy {N : ℕ} (S : Particles N) (ψ : (Fin N → Space) → ℝ) : ℝ :=
  ∫ x, (kinetic S.mass ψ x + S.potential x * ψ x ^ 2)

noncomputable def Particles.groundEnergy {N : ℕ} (S : Particles N) : ℝ :=
  sInf (S.energy '' {ψ | S.IsState ψ})

/-- The Pauli principle for electrons, of which the first `up` have spin up and the rest spin down. -/
def Pauli {N : ℕ} (up : ℕ) (ψ : (Fin N → Space) → ℝ) : Prop :=
  ∀ i j : Fin N, i ≠ j → (i.val < up ↔ j.val < up) → ∀ x, ψ (x ∘ Equiv.swap i j) = -ψ x

/-- The Coulomb energy of electrons at `x`, among nuclei given as (charge, position). -/
noncomputable def coulomb {N : ℕ} (nuclei : List (ℝ × Space)) (x : Fin N → Space) : ℝ :=
  ∑ i, ((∑ j ∈ Finset.Iio i, 1 / ‖x i - x j‖) - (nuclei.map fun n => n.1 / ‖x i - n.2‖).sum)

/-- The Coulomb repulsion of the nuclei, with each pair counted once. -/
noncomputable def nuclearRepulsion : List (ℝ × Space) → ℝ
  | [] => 0
  | n :: rest => (rest.map fun m => n.1 * m.1 / ‖n.2 - m.2‖).sum + nuclearRepulsion rest

/-- `N` electrons, `up` of them with spin up, among fixed nuclei. -/
noncomputable def molecule (N up : ℕ) (nuclei : List (ℝ × Space)) : Particles N where
  mass _ := 1
  potential x := coulomb nuclei x + nuclearRepulsion nuclei
  Allowed := Pauli up

/-- The same particles, with a further condition on their wave function. -/
def Particles.restrict {N : ℕ} (S : Particles N) (P : ((Fin N → Space) → ℝ) → Prop) : Particles N :=
  { S with Allowed := fun ψ => S.Allowed ψ ∧ P ψ }

/-- The same particles, with `V` added to their potential energy. -/
def Particles.perturb {N : ℕ} (S : Particles N) (V : (Fin N → Space) → ℝ) : Particles N :=
  { S with potential := fun x => S.potential x + V x }

/-- The energy levels, by the min-max principle. They are counted from 0, with multiplicity. -/
noncomputable def Particles.level {N : ℕ} (S : Particles N) (k : ℕ) : ℝ :=
  sInf {E | ∃ ψ : Fin (k + 1) → (Fin N → Space) → ℝ, ∀ c : Fin (k + 1) → ℝ, ∑ a, c a ^ 2 = 1 →
    S.IsState (∑ a, c a • ψ a) ∧ S.energy (∑ a, c a • ψ a) ≤ E}

noncomputable def mean {N : ℕ} (f ψ : (Fin N → Space) → ℝ) : ℝ :=
  ∫ x, f x * ψ x ^ 2

/-- The value of `A` in the ground state, or its least value if there are several: the lower limit of
`A ψ` as the energy of `ψ` tends to the lowest. -/
noncomputable def Particles.groundValue {N : ℕ} (S : Particles N) (A : ((Fin N → Space) → ℝ) → ℝ) : ℝ :=
  sSup {a | ∃ ε > 0, ∀ ψ, S.IsState ψ → S.energy ψ ≤ S.groundEnergy + ε → a ≤ A ψ}

/-- Moving point charges, among any fixed nuclei. Particles with the same label are identical and have
the same spin projection. They are bosons if that label is in `bosons`, and otherwise fermions. -/
noncomputable def moving (N : ℕ) (mass charge : Fin N → ℝ) (label : Fin N → ℕ) (bosons : List ℕ)
    (fixed : List (ℝ × Space)) : Particles N where
  mass := mass
  potential x := (∑ i, ((∑ j ∈ Finset.Iio i, charge i * charge j / ‖x i - x j‖) +
    (fixed.map fun n => charge i * n.1 / ‖x i - n.2‖).sum)) + nuclearRepulsion fixed
  Allowed ψ := ∀ i j, i ≠ j → label i = label j →
    ∀ x, ψ (x ∘ Equiv.swap i j) = if label i ∈ bosons then ψ x else -ψ x

/-- The lowest energy with clamped nuclei: those in `fixed`, and others with the given charges that
may be put at any other distinct points. -/
noncomputable def bestClamped (N up : ℕ) (charges : List ℝ) (fixed : List (ℝ × Space)) : ℝ :=
  sInf {E | ∃ free : List (ℝ × Space), free.map Prod.fst = charges ∧
    ((free ++ fixed).map Prod.snd).Nodup ∧ E = (molecule N up (free ++ fixed)).groundEnergy}

noncomputable def particles : Particles 19 :=
  moving 19
    (mass := ![1, 1, 1, 1, 1, 1, 1, 1, 1, 1, 1, 1, 1, 1, 1, 1, 5496.92154, 25519, 29149])
    (charge := ![-1, -1, -1, -1, -1, -1, -1, -1, -1, -1, -1, -1, -1, -1, -1, -1, 1, 7, 8])
    (label := ![0, 0, 0, 0, 0, 0, 0, 0, 1, 1, 1, 1, 1, 1, 1, 1, 2, 3, 4])
    (bosons := []) (fixed := [])

noncomputable def quantity : ℝ :=
  particles.groundEnergy - bestClamped 16 8 [1, 7, 8] []

def Claim (bound : ℝ) : Prop :=
  bound ≤ quantity
```

## Numerical facts

These assertions were checked in ball arithmetic. The proof assumes them, as the proposition `Facts` about exact real numbers, with their definitions in the namespace `Numerics`. A body of `...` stands for an array in the certificate.

```python
def qm_choices(n: Nat, up: Nat) -> Nat:
    return n if n <= up else n - up

def qm_swap(a: Nat, b: Nat, i: Nat) -> Nat:
    return b if i == a else a if i == b else i

# The number of permutations of n electrons that keep each one's spin.
def qm_perms(n: Nat, up: Nat) -> Nat:
    return 1 if n == 0 else qm_choices(n, up) * qm_perms(n - 1, up)

# Where the p-th of them sends i.
def qm_perm(n: Nat, up: Nat, p: Nat, i: Nat) -> Nat:
    w = qm_choices(n, up)
    return i if n == 0 else qm_swap(n - 1, n - 1 - p % w, qm_perm(n - 1, up, p // w, i))

def qm_perm_sign(n: Nat, up: Nat, p: Nat) -> Real:
    w = qm_choices(n, up)
    return 1 if n == 0 else (1 if p % w == 0 else -1) * qm_perm_sign(n - 1, up, p // w)

def wP(s: Real, t: Real) -> Real:
    return sum((-1) ** k * choose(8, k) * (t ** (2 * k + 3) / (2 * k + 3) - s * t ** (2 * k + 2) / (2 * k + 2)) for k in range(9))

def wN(s: Real) -> Real:
    return (wP(s, 1) - wP(s, min(s, 1))) * (2078505 / 32768)

def nI() -> Nat: ...
def nG() -> Nat: ...
def gN(e: Nat) -> Nat: ...
def gP(e: Nat, j: Nat) -> Real: ...
def rk(e: Nat, l: Nat) -> Nat: ...
def off(e: Nat, l: Nat) -> Nat: ...
def dS(i: Nat) -> Real: ...
def dC(i: Nat) -> Real: ...
def hP(e: Nat, j: Nat) -> Real: ...
def hA(e: Nat, j: Nat) -> Real: ...
def hC(e: Nat, j: Nat) -> Real: ...
def aP(j: Nat) -> Real: ...
def aQ(j: Nat) -> Real: ...
def aV(j: Nat) -> Real: ...

@table(nI(), nG())
def gR(e: Nat, k: Nat) -> Real:
    return 0 if gN(e) < k else gP(e, 0) + gP(e, 1) * (k / gN(e)) ** 3 + gP(e, 2) * (k / gN(e)) ** 14

def aw(r: Real) -> Real:
    return aP(0) + aP(1) * abs(r) + aP(2) * r ** 2 + aP(3) * abs(r) ** 3

def soft(m: Real, r: Real) -> Real:
    return 2 * m / sqrt(pi) * boys(0, m ** 2 * r ** 2)

def aU(r: Real) -> Real:
    return sum(aQ(j) * soft(1 / sqrt(aw(r) + aV(j)), r) for j in range(6))

def aS(r: Real) -> Real:
    return 1 / sqrt(2 * pi * aw(r))

def hG(e: Nat, n: Nat, r: Real) -> Real:
    return sum(hC(e, j) * max(hA(e, j) - r ** 2, 0) ** n for j in range(9))

# hP: 0 packet radius, 1 kinetic share, 2 Coulomb multiplier, 3 Fermi level, 4 largest V_H, 5 least distance
def hV(e: Nat, r: Real) -> Real:
    return hP(e, 4) / max(1 - r / hP(e, 5), 0.01)

def hX(e: Nat, a: Real, b: Real) -> Real:
    return hP(e, 2) + hG(e, 4, a) + b * (hG(e, 4, a) * hV(e, b) + 12 * b ** 2 * hG(e, 2, a))

def fW(e: Nat, r: Real) -> Real:
    return 1 if e == 0 else hP(e, 1) + hG(e, 4, r)

def fP(e: Nat, r: Real) -> Real:
    return aP(4) + aU(r) if e == 0 else hP(e, 3) + 6 * hG(e, 3, r)

def fC(e: Nat, a: Real, b: Real) -> Real:
    return 16 + b * aS(a) if e == 0 else wN(a / hP(e, 0)) + hX(e, a, b)

@table(nI(), nG())
def tW(e: Nat, k: Nat) -> Real:
    return fW(e, gR(e, k + 1)) if k < gN(e) else 0

@table(nI(), nG())
def tQ(e: Nat, k: Nat) -> Real:
    return gR(e, k) ** 2 * fP(e, gR(e, k + 1)) - gR(e, k + 1) * fC(e, gR(e, k), gR(e, k + 1)) if k < gN(e) else 0

def cS(e: Nat, l: Nat, k: Nat, i: Nat, j: Nat) -> Real:
    return dS(off(e, l) + (max(i, j) * (max(i, j) + 1) // 2 + min(i, j)) * (gN(e) + 1) + k)

def cC(e: Nat, l: Nat, k: Nat, j: Nat) -> Real:
    return 0 if j == 0 else dC(off(e, l) + j * (gN(e) + 1) + k)

@table(nI())
def trB(e: Nat) -> Real:
    return sum((4 * real(l) + 2) * sum(sum(cC(e, l, k, j + 1) ** 2 * (1 / gR(e, k) - 1 / gR(e, k + 1)) for k in range(gN(e))) for j in range(rk(e, l))) for l in range(4))

eA = 16 * aP(4) + trB(0) + sum(sum(aQ(a) * soft(1 / sqrt(aV(a) + aV(b)), 0) * aQ(b) for b in range(6)) for a in range(6)) / 2

assert all(0 < aP(j) for j in range(5))
assert all(0 < aQ(j) and 0 < aV(j) for j in range(6))
assert 0 < nI() and 16 / gR(0, gN(0)) + aS(gR(0, gN(0))) <= aP(4) and 2 * fC(0, 0, gR(0, 0)) * gR(0, 0) <= 1
assert all(e == 0 or (all(0 < hP(e, j) for j in range(6)) and all(0 <= hC(e, j) and hA(e, j) <= (0.99 * hP(e, 5)) ** 2 for j in range(9))
    and hP(e, 0) <= gR(e, gN(e)) and hP(e, 5) <= gR(e, gN(e)) and hP(e, 2) <= hP(e, 3) * gR(e, gN(e))
    and 2 * fC(e, 0, gR(e, 0)) * gR(e, 0) <= hP(e, 1)) for e in range(nI()))
assert all(0 < gR(e, 0) and rk(e, 4) == 0 and 0 <= fC(e, 0, gR(e, 0))
    and all(gR(e, k) < gR(e, k + 1) and 0 < tW(e, k) for k in range(gN(e))) for e in range(nI()))
assert all(fC(e, 0, gR(e, 0)) * gR(e, 0) ** 2 <= cS(e, l, 0, 0, 0)
    and psd(rk(e, l) + 1, lambda i, j: ((real(0) if i == 0 else real(1)) if i == j else real(0)) - cS(e, l, gN(e), i, j))
    and all(psd(rk(e, l) + 1, lambda i, j: (cS(e, l, k + 1, i, j) - cS(e, l, k, i, j)) / (gR(e, k + 1) - gR(e, k))
        + (2 * sum(cS(e, l, k + t, i, m) * cC(e, l, k, m) for m in range(rk(e, l) + 1))
           + (tQ(e, k) + tW(e, k) * l * (real(l) + 1) / 2 if i == 0 else 0)) * (real(1) if j == 0 else real(0))
        - cS(e, l, k + t, i, 0) / (tW(e, k) * gR(e, k) ** 2 / 2) * cS(e, l, k + t, j, 0)) for k in range(gN(e)) for t in range(2))
    for e in range(nI()) for l in range(5))

# Cell (i, j) has 1 / R_NO in [i, i + 1] / 200 and V_H in [j, j + 1] / 4.
def dP(i: Nat, j: Nat) -> Real: ...
def cE(i: Nat, j: Nat) -> Nat: ...

def kk(i: Nat) -> Real:
    return abs(arcsin(29149 / 54668 / dP(i, 0)) - arcsin((29149 / 54668 - 1) / dP(i, 0))) * ((real(i) + 1) / 200)

def dl(i: Nat) -> Real:
    return abs(dP(i, 0)) * kk(i) * dP(i, 1)

def co(i: Nat, w: Nat, ms: Real, n: Real) -> Real:
    A = dP(i, 0)
    d = dl(i)
    k1 = 1 / (2 * ms) + n * (1 / 109300)
    k2 = n * (1 / 51038 + 1 / 58298)
    k3 = k2 * (1 + dP(i, 3)) * A ** 2
    m = (k1 + k3) * (dP(i, 1) ** 2 / 21 * A ** 2 * kk(i) ** 2)
    x = (2 + d ** 2) * (1 / (1 - d ** 2)) ** 2
    z = 6 * (1 + d ** 2) * (1 / (1 - d ** 2)) ** 3
    y = (1 + d ** 2) * (5 + d ** 2) * (1 / (1 - d ** 2)) ** 4
    return k1 + max(m * (1 + x), m * z * dP(i, 2) + k3) if w == 0 else kk(i) ** 2 * max(m * z / (16 * dP(i, 2)) + k2 * (1 + 1 / dP(i, 3)) * A ** 2 / 4 / (1 - d) ** 2, m * y / 4)

def vn(i: Nat, j: Nat) -> Real:
    return j / 4 + 56 * (i / 200) - 0.0001

def sc(i: Nat, j: Nat) -> Real:
    return 1.9999 / (1 + sqrt(max(1 - 1.9999 * vn(i, j) / eA, 0.000001)))

def tm(i: Nat, j: Nat) -> Real:
    return (eA - sc(i, j) * vn(i, j)) / (sc(i, j) * (1.9999 - sc(i, j)))

def cost(i: Nat, j: Nat, e: Nat) -> Real:
    return ((1 / 51038 + 1 / 58298) * (114 / 7 / dP(i, 1) ** 2) + 16 * co(i, 1, 1, 16) + co(i, 0, 5496.92154, 1) * (114 / 7 / hP(e, 0) ** 2) + co(i, 1, 5496.92154, 1)
        + (2 * co(i, 0, 1, 16) - 1 + hP(e, 1)) * tm(i, j) - hP(e, 2) * (j / 4 - 0.0001) + 16 * hP(e, 3) + trB(e) + 1e-5)

assert eA <= 429
assert all(0.54 <= dP(i, 0) and 0 < dP(i, 1) and 0 < dP(i, 2) and 0 < dP(i, 3) and dl(i) <= 1 / 2 and 1 <= 2 * co(i, 0, 1, 16) for i in range(800))
assert all(eA < 1.9999 * vn(i, j) or (cE(i, j) < nI() and 0 < cE(i, j) and 0 < sc(i, j) and sc(i, j) < 1.9999 and (real(j) + 1) / 4 <= hP(cE(i, j), 4)
    and (real(j) + 1) / 4 <= 7 / hP(cE(i, j), 5) + 8 * (i / 200) / (1 + hP(cE(i, j), 5) * (i / 200))
    and cost(i, j, cE(i, j)) <= 1.7448) for i in range(800) for j in range(860))
```

The certificate's arrays, by value or by size: nI = 25; nG = 40001; gN: 25; gP: 25 × 3; rk: 25 × 5; off: 25 × 5; dS: 2338965; dC: 2338965; hP: 25 × 6; hA: 25 × 9; hC: 25 × 9; aP = [0.0037130455042631407, 0.018707527572256157, 0.1658235460235138, 0.01913211097477615, 0.8330484906808908]; aQ = [0.48562407699876137, 0.541533138290489, 2.3123849651040427, 2.8722583655845804, 2.228428379713359, 6.113033715509143]; aV = [0.004, 0.012, 0.036000000000000004, 0.108, 0.324, 0.972]; dP: 800 × 4; cE: 800 × 860.

## Proof

Comments that start with `-->` or `/->` are Lean's own output: what is new in the first goal and its hypotheses before the next tactic, apart from very long entries. In them, … is a subterm that hasn't changed since that goal or hypothesis was last shown.

```lean
-- Left out here: 1150 repetitive declarations (Config, unit, unitOf, …, add_spins).
section
noncomputable section
namespace Z
open QM Real Set Filter Topology Numerics
open scoped RealInnerProductSpace
section
variable {E : Type*} [NormedAddCommGroup E] [NormedSpace ℝ E] {f g : E → ℝ}
structure C1 (f : E → ℝ) : Prop where
  d : ContDiff ℝ 1 f
  c : HasCompactSupport f
theorem C1.df (h : C1 f) : Differentiable ℝ f := h.d.differentiable (by simp)
theorem C1.trial (hf : C1 f) : Trial f := .of_fderiv hf.df fun n => by
  --> ⊢ ∃ C, ∀ (x : E), (1 + ‖x‖) ^ n * (|f x| + ‖fderiv ℝ f x‖) ≤ C
  have h₁ := hf.d.continuous
  --> h₁ : Continuous[PseudoMetricSpace.toUniformSpace.toTopologicalSpace, _] f
  have h₂ := hf.d.continuous_fderiv (by simp)
  --> h₂ : Continuous[PseudoMetricSpace.toUniformSpace.toTopologicalSpace, _] (fderiv ℝ f)
  have h : HasCompactSupport fun x => (1 + ‖x‖) ^ n * (|f x| + ‖fderiv ℝ f x‖) :=
    (hf.c.abs.add (hf.c.fderiv ℝ).norm).mul_left
  exact (h.exists_bound_of_continuous (by fun_prop)).imp fun _ h x => le_of_abs_le (h x)
theorem tC1 (h : Test f) : C1 f := ⟨h.smooth.of_le (by simp), h.compact⟩
theorem C1.cpd (h : C1 f) (v : E) : Continuous (pd v f) :=
  (h.d.continuous_fderiv (by simp)).clm_apply continuous_const
theorem C1.mul (h : C1 f) (hg : ContDiff ℝ 1 g) : C1 fun x => g x * f x := ⟨hg.mul h.d, h.c.mul_left⟩
theorem C1.bd (h : C1 f) : ∃ L > 0, ∀ x, f x ≠ 0 → ‖x‖ ≤ L := by
  obtain ⟨L, a, b⟩ := h.c.isBounded.exists_pos_norm_le
  --> L : ℝ;  a : L > 0;  b : ∀ x ∈ tsupport f, ‖x‖ ≤ L
  exact ⟨L, a, fun x hx => b x (subset_tsupport _ hx)⟩
theorem cs_of [FiniteDimensional ℝ E] (L : ℝ) (h : ∀ x, f x ≠ 0 → ‖x‖ ≤ L) : HasCompactSupport f :=
  .of_support_subset_isCompact (isCompact_closedBall 0 L) fun x hx => by simpa using h x hx
theorem pd0 {x : E} (h : x ∉ tsupport f) (v : E) : pd v f x = 0 := by
  simp [pd, fderiv_of_notMem_tsupport ℝ h]
theorem line_d (x v : E) : HasDerivAt (fun t : ℝ => x + t • v) v 0 := by
  simpa using ((hasDerivAt_id (0:ℝ)).smul_const v).const_add x
theorem pd_line (h : Differentiable ℝ f) (x v : E) : HasDerivAt (fun t : ℝ => f (x + t • v)) (pd v f x) 0 :=
  (h x).hasFDerivAt.comp_hasDerivAt_of_eq 0 (line_d x v) (by simp)
theorem pd_z (x : E) : pd 0 f x = 0 := by simp [pd]
theorem pd_sm (t : ℝ) (v x : E) : pd (t • v) f x = t * pd v f x := by simp [pd]
theorem pd_ad (w v x : E) : pd (w + v) f x = pd w f x + pd v f x := by simp [pd]
theorem intc [MeasureSpace E] [BorelSpace E] [IsFiniteMeasureOnCompacts (volume : Measure E)] (h : C1 f)
    (hg : Continuous g) (z : ∀ x, f x = 0 → (∀ v, pd v f x = 0) → g x = 0) : Integrable g :=
  hg.integrable_of_hasCompactSupport (.intro h.c fun x hx => z x (image_eq_zero_of_notMem_tsupport hx) (pd0 hx))
end
theorem nsq (x : Space) : ‖x‖ ^ 2 = ∑ k, x k ^ 2 := by simp [EuclideanSpace.norm_sq_eq]
theorem inn (x y : Space) : ⟪x, y⟫ = ∑ k, x k * y k := by simp [PiLp.inner_apply, mul_comm]
theorem uap (k l : Fin 3) : unit k l = if l = k then 1 else 0 := by simp [QM.unit]
theorem innu (x : Space) (k) : ⟪x, unit k⟫ = x k := by simp [inn, uap]
theorem uinn (x : Space) (k) : ⟪unit k, x⟫ = x k := by simp [inn, uap]
theorem sumu (x : Space) : ∑ k, x k • unit k = x := by ext l; simp [uap]
theorem nun (k) : ‖unit k‖ = 1 := by simp [QM.unit]
def pp (n : ℕ) (t : ℝ) : ℝ := max t 0 ^ n
@[fun_prop] theorem pp_c (n) : Continuous (pp n) := by unfold pp; /-> ⊢ Continuous fun t => max t 0 ^ n -/ fun_prop
theorem pp_nn (n t) : 0 ≤ pp n t := by unfold pp; /-> ⊢ 0 ≤ max t 0 ^ n -/ positivity
theorem pp_mono (n) : Monotone (pp n) := fun a b h => by unfold pp; /-> ⊢ max a 0 ^ n ≤ max b 0 ^ n -/ gcongr
theorem pp_z (n) {t : ℝ} (h : t ≤ 0) : pp (n+1) t = 0 := by simp [pp, h]
theorem pp_d (n : ℕ) (t : ℝ) : HasDerivAt (pp (n+2)) ((n+2) * pp (n+1) t) t := …  -- left out, as it's proved elsewhere
theorem pp_1 (n) : ContDiff ℝ 1 (pp (n+2)) := by
  refine contDiff_one_iff_deriv.2 ⟨fun t => (pp_d n t).differentiableAt, ?_⟩
  rw [funext fun t => (pp_d n t).deriv]; fun_prop
def B (n : ℕ) (a : ℝ) (c x : Space) : ℝ := pp n (a - ‖x - c‖ ^ 2)
theorem B_1 (n a c) : C1 (B (n+2) a c) := by
  refine ⟨(pp_1 n).comp (contDiff_const.sub ((contDiff_id.sub contDiff_const).norm_sq ℝ)), cs_of (a + 1 + ‖c‖) fun x hx => ?_⟩
  --> x : Space;  hx : B (n + 2) a c x ≠ 0  ⊢ ‖x‖ ≤ a + 1 + ‖c‖
  have := not_le.1 (mt (pp_z _) hx)
  --> this : 0 < a - ‖x - c‖ ^ 2
  nlinarith [norm_sub_norm_le x c, sq_nonneg (‖x - c‖ - 1), norm_nonneg (x-c)]
theorem B_d (n a c k x) : pd (unit k) (B (n+2) a c) x = -2 * (n+2) * B (n+1) a c x * (x k - c k) := by
  have : DifferentiableAt ℝ (fun x : Space => ‖x - c‖ ^ 2) x := (differentiableAt_id.sub_const c).norm_sq ℝ
  unfold B
  --> ⊢ pd (QM.unit k) (fun x => pp (n + 2) (a - ‖x - c‖ ^ 2)) x = -2 * (↑n + 2) * pp (n + 1) (a - ‖x - c‖ ^ 2) * (x.ofLp k - c.ofLp k)
  rw [pd_comp (f := fun x => a - ‖x - c‖ ^ 2) (pp_d n _) (this.const_sub a), pd_sub (by fun_prop) this, pd_const, pd_norm_sq]; /-> ⊢ (↑n + 2) * pp (n + 1) (a - ‖x - c‖ ^ 2) * (0 - 2 * (x.ofLp k - c.ofLp k)) = … -/ ring
theorem rad (F : ℝ → ℝ) (hF : Measurable F) : ∫ x : Space, F ‖x‖ = ∫ r in Ioi 0, 4 * π * r ^ 2 * F r := by
  simpa using (Transforms.radial 0 F hF).integral
theorem cut {b : ℝ} (hb : 0 < b) {F G : ℝ → ℝ} (c : ℝ) (z : ∀ r, b^2 - r^2 ≤ 0 → F r = 0)
    (h : ∀ t, 0 ≤ t → 0 ≤ b^2 - (b*t)^2 → F (b * t) = c * G t) : ∫ r in Ioi 0, F r = b * c * ∫ t in 0..1, G t := by
  rw [setIntegral_eq_of_subset_of_forall_diff_eq_zero (s := Ioc 0 b) measurableSet_Ioi Ioc_subset_Ioi_self
    (fun x hx => z x (by have : b < x := not_le.1 fun h => hx.2 ⟨hx.1, h⟩; nlinarith)), ← intervalIntegral.integral_of_le hb.le,
    mul_assoc, ← intervalIntegral.integral_const_mul c, ← intervalIntegral.integral_congr (f := fun t => F (b*t)) (g := fun t => c * G t)]
  --> ⊢ ∫ (x : ℝ) in 0..b, F x = b * ∫ (x : ℝ) in 0..1, F (b * x)
  · simp
  --> ⊢ EqOn (fun t => F (b * t)) (fun t => c * G t) (uIcc 0 1)
  · intro t ht
    --> t : ℝ;  ht : t ∈ uIcc 0 1  ⊢ (fun t => F (b * t)) t = (fun t => c * G t) t
    rw [uIcc_of_le zero_le_one] at ht
    --> ht : t ∈ Icc 0 1
    have := pow_le_one₀ (n := 2) ht.1 ht.2
    --> this : t ^ 2 ≤ 1
    exact h t ht.1 (by nlinarith [sq_nonneg b])
theorem mom (m n : ℕ) (a b : ℝ) : ∫ t in a..b, t ^ m * (1 - t^2)^n =
    ∑ k ∈ Finset.range (n+1), (-1)^k * n.choose k * ((b ^ (2*k+m+1) - a ^ (2*k+m+1)) / ((2*k+m : ℕ)+1)) := by
  simp_rw [← integral_pow, ← intervalIntegral.integral_const_mul]
  --> ⊢ … = ∑ x ∈ Finset.range (n + 1), ∫ (x_1 : ℝ) in a..b, (-1) ^ x * ↑(n.choose x) * x_1 ^ (2 * x + m)
  rw [← intervalIntegral.integral_finsetSum fun _ _ => Continuous.intervalIntegrable (by fun_prop) _ _]
  --> ⊢ … = ∫ (x : ℝ) in a..b, ∑ i ∈ Finset.range (n + 1), (-1) ^ i * ↑(n.choose i) * x ^ (2 * i + m)
  congr 1; ext t
  --> t : ℝ
  --> ⊢ t ^ m * (1 - t ^ 2) ^ n = ∑ i ∈ Finset.range (n + 1), (-1) ^ i * ↑(n.choose i) * t ^ (2 * i + m)
  rw [sub_eq_neg_add, add_pow, Finset.mul_sum]
  --> ⊢ ∑ i ∈ Finset.range (n + 1), t ^ m * ((-t ^ 2) ^ i * 1 ^ (n - i) * ↑(n.choose i)) = …
  exact Finset.sum_congr rfl fun k _ => by rw [neg_pow]; /-> k : ℕ;  x✝ : k ∈ Finset.range (n + 1)  ⊢ t ^ m * ((-1) ^ k * (t ^ 2) ^ k * 1 ^ (n - k) * ↑(n.choose k)) = (-1) ^ k * ↑(n.choose k) * t ^ (2 * k + m) -/ ring
def ww (s : ℝ) : ℝ := (∫ t in 0..1, t * max (t - s) 0 * (1 - t^2)^8) * (2078505 / 32768)
theorem ww_anti : Antitone ww := fun a b h => by
  --> ⊢ ww b ≤ ww a
  unfold ww
  --> ⊢ (∫ (t : ℝ) in 0..1, t * max (t - b) 0 * (1 - t ^ 2) ^ 8) * (2078505 / 32768) ≤ (∫ (t : ℝ) in 0..1, t * max (t - a) 0 * (1 - t ^ 2) ^ 8) * (2078505 / 32768)
  refine mul_le_mul_of_nonneg_right (intervalIntegral.integral_mono_on zero_le_one
    (Continuous.intervalIntegrable (by fun_prop) _ _) (Continuous.intervalIntegrable (by fun_prop) _ _) fun t ht => ?_) (by norm_num)
  --> t : ℝ;  ht : t ∈ Icc 0 1  ⊢ t * max (t - b) 0 * (1 - t ^ 2) ^ 8 ≤ t * max (t - a) 0 * (1 - t ^ 2) ^ 8
  have := ht.1
  --> this : 0 ≤ t
  gcongr
theorem ww_0 {s a : ℝ} (h : 0 ≤ a) (h' : a ≤ s) : ∫ t in 0..a, t * max (t - s) 0 * (1 - t^2)^8 = 0 := by
  rw [intervalIntegral.integral_congr (g := fun _ => 0)]; /-> ⊢ ∫ (x : ℝ) in 0..a, 0 = 0 -/ simp
  --> ⊢ EqOn (fun t => t * max (t - s) 0 * (1 - t ^ 2) ^ 8) (fun x => 0) (uIcc 0 a)
  intro t ht; rw [uIcc_of_le h] at ht; /-> t : ℝ;  ht : t ∈ Icc 0 a  ⊢ (fun t => t * max (t - s) 0 * (1 - t ^ 2) ^ 8) t = (fun x => 0) t -/ simp [ht.2.trans h']
theorem ww_z {s} (h : 1 ≤ s) : ww s = 0 := by simp [ww, ww_0 zero_le_one h]
theorem ww_nn (s) : 0 ≤ ww s := (ww_z (le_max_right s 1)).ge.trans (ww_anti (le_max_left _ _))
theorem ww_eq {s} (h : 0 ≤ s) : ww s = wN s := by
  rcases le_total 1 s with g | g
  --> g : 1 ≤ s
  · simp [ww_z g, wN, g]
  --> g : s ≤ 1
  unfold ww wN; congr 1
  --> ⊢ ∫ (t : ℝ) in 0..1, t * max (t - s) 0 * (1 - t ^ 2) ^ 8 = wP s 1 - wP s (min s 1)
  rw [← intervalIntegral.integral_add_adjacent_intervals (b := s), ww_0 h le_rfl,
    intervalIntegral.integral_congr (g := fun t => t^2*(1-t^2)^8 - s * (t^1*(1-t^2)^8)), intervalIntegral.integral_sub,
    intervalIntegral.integral_const_mul, mom, mom]
  --> ⊢ 0 + (∑ k ∈ Finset.range (8 + 1), (-1) ^ k * ↑(Nat.choose 8 k) * ((1 ^ (2 * k + 2 + 1) - s ^ (2 * k + 2 + 1)) / (↑(2 * k + 2) + 1)) - s * ∑ k ∈ Finset.range (8 + 1), (-1) ^ k * ↑(Nat.choose 8 k) * ((1 ^ (2 * k + 1 + 1) - s ^ (2 * k + 1 + 1)) / (↑(2 * k + 1) + 1))) = wP s 1 - wP s (min s 1)
  · simp only [min_eq_left g, wP, Finset.sum_range_succ, Finset.sum_range_zero]; norm_num [Nat.choose]; ring
  --> ⊢ IntervalIntegrable (fun x => x ^ 2 * (1 - x ^ 2) ^ 8) volume s 1
  any_goals exact Continuous.intervalIntegrable (by fun_prop) _ _
  --> ⊢ EqOn (fun x => x * max (x - s) 0 * (1 - x ^ 2) ^ 8) (fun t => t ^ 2 * (1 - t ^ 2) ^ 8 - s * (t ^ 1 * (1 - t ^ 2) ^ 8)) (uIcc s 1)
  intro t ht; rw [uIcc_of_le g] at ht; simp only [max_eq_left (sub_nonneg.2 ht.1)]; /-> t : ℝ;  ht : t ∈ Icc s 1  ⊢ t * (t - s) * (1 - t ^ 2) ^ 8 = t ^ 2 * (1 - t ^ 2) ^ 8 - s * (t ^ 1 * (1 - t ^ 2) ^ 8) -/ ring
theorem ww_le {s} (h : 0 ≤ s) : ww s ≤ 1 := (ww_anti h).trans (by
  --> ⊢ ww 0 ≤ 1
  rw [ww_eq le_rfl]; /-> ⊢ wN 0 ≤ 1 -/ norm_num [wN, wP, Finset.sum_range_succ, Nat.choose])
@[fun_prop] theorem ww_m : Measurable ww := ww_anti.measurable
structure Bump (b : ℝ) (χ : Space → ℝ) : Prop where
  pos : 0 < b
  c : C1 χ
  z : ∀ x, χ x ≠ 0 → ‖x‖ ≤ b
  r : ∀ x y, ‖x‖ = ‖y‖ → χ x = χ y
  n : ∫ x, χ x ^ 2 = 1
  k : ∫ x, gradSq χ x = 114 / 7 / b^2
  m : ∫ x, χ x ^ 2 * ‖x‖^2 = b^2 / 7
  w : ∀ x : Space, x ≠ 0 → ∫ y, χ y ^ 2 / ‖y - x‖ = (1 - ww (‖x‖ / b)) / ‖x‖
theorem bump {b : ℝ} (hb : 0 < b) : ∃ χ, Bump b χ := by
  obtain ⟨C, hC⟩ : ∃ C : ℝ, C^2 = 2078505 / 32768 / (4 * π * b^19) := ⟨_, sq_sqrt (by positivity)⟩
  have c : C1 fun x => C * B 4 (b^2) 0 x := (B_1 2 _ _).mul contDiff_const
  refine ⟨_, hb, c, fun x hx => ?_, fun x y h => by simp [B, h], ?_, ?_, ?_, fun x hx => ?_⟩
  --> x : Space;  hx : C * B 4 (b ^ 2) 0 x ≠ 0  ⊢ ‖x‖ ≤ b
  · have := not_le.1 (mt (pp_z _) (right_ne_zero_of_mul hx))
    --> this : 0 < b ^ 2 - ‖x - 0‖ ^ 2
    rw [sub_zero] at this; /-> this : 0 < b ^ 2 - ‖x‖ ^ 2 -/ nlinarith
  --> ⊢ ∫ (x : Space), (C * B 4 (b ^ 2) 0 x) ^ 2 = 1
  · simp only [B, sub_zero]
    --> ⊢ ∫ (x : Space), (C * pp 4 (b ^ 2 - ‖x‖ ^ 2)) ^ 2 = 1
    rw [rad (fun r => (C * pp 4 (b^2-r^2))^2) (by fun_prop), cut hb (G := fun t => t^2*(1-t^2)^8) (4*π*C^2*b^18)
      (fun r h => by simp [pp_z _ h]) (fun t _ h => by simp only [pp, max_eq_left h]; ring), mom, hC]
    --> ⊢ b * (4 * π * (2078505 / 32768 / (4 * π * b ^ 19)) * b ^ 18) * ∑ k ∈ Finset.range (8 + 1), (-1) ^ k * ↑(Nat.choose 8 k) * ((1 ^ (2 * k + 2 + 1) - 0 ^ (2 * k + 2 + 1)) / (↑(2 * k + 2) + 1)) = 1
    norm_num [Finset.sum_range_succ, Nat.choose]; /-> ⊢ b * (4 * π * (2078505 / 32768 / (4 * π * b ^ 19)) * b ^ 18) * (32768 / 2078505) = 1 -/ field_simp
  --> ⊢ ∫ (x : Space), gradSq (fun x => C * B 4 (b ^ 2) 0 x) x = 114 / 7 / b ^ 2
  · have this (x) : gradSq (fun x => C * B 4 (b^2) 0 x) x = 64 * C^2 * pp 3 (b^2-‖x‖^2)^2 * ‖x‖^2 := by
      simp only [gradSq, pd_const_mul, B_d 2]; simp [B, nsq, Fin.sum_univ_three]; ring
    simp only [this]
    --> ⊢ ∫ (x : Space), 64 * C ^ 2 * pp 3 (b ^ 2 - ‖x‖ ^ 2) ^ 2 * ‖x‖ ^ 2 = 114 / 7 / b ^ 2
    rw [rad (fun r => 64 * C^2 * pp 3 (b^2-r^2)^2 * r^2) (by fun_prop), cut hb (G := fun t => t^4*(1-t^2)^6) (256*π*C^2*b^16)
      (fun r h => by simp [pp_z _ h]) (fun t _ h => by simp only [pp, max_eq_left h]; ring), mom, hC]
    --> ⊢ b * (256 * π * (2078505 / 32768 / (4 * π * b ^ 19)) * b ^ 16) * ∑ k ∈ Finset.range (6 + 1), (-1) ^ k * ↑(Nat.choose 6 k) * ((1 ^ (2 * k + 4 + 1) - 0 ^ (2 * k + 4 + 1)) / (↑(2 * k + 4) + 1)) = 114 / 7 / b ^ 2
    norm_num [Finset.sum_range_succ, Nat.choose]; field_simp; /-> ⊢ 256 * 2078505 * 1024 * 7 = 32768 * 4 * 255255 * 114 -/ norm_num
  --> ⊢ ∫ (x : Space), (C * B 4 (b ^ 2) 0 x) ^ 2 * ‖x‖ ^ 2 = b ^ 2 / 7
  · simp only [B, sub_zero]
    --> ⊢ ∫ (x : Space), (C * pp 4 (b ^ 2 - ‖x‖ ^ 2)) ^ 2 * ‖x‖ ^ 2 = b ^ 2 / 7
    rw [rad (fun r => (C * pp 4 (b^2-r^2))^2 * r^2) (by fun_prop), cut hb (G := fun t => t^4*(1-t^2)^8) (4*π*C^2*b^20)
      (fun r h => by simp [pp_z _ h]) (fun t _ h => by simp only [pp, max_eq_left h]; ring), mom, hC]
    --> ⊢ b * (4 * π * (2078505 / 32768 / (4 * π * b ^ 19)) * b ^ 20) * ∑ k ∈ Finset.range (8 + 1), (-1) ^ k * ↑(Nat.choose 8 k) * ((1 ^ (2 * k + 4 + 1) - 0 ^ (2 * k + 4 + 1)) / (↑(2 * k + 4) + 1)) = b ^ 2 / 7
    norm_num [Finset.sum_range_succ, Nat.choose]; field_simp; /-> ⊢ 2078505 * 7 = 14549535 -/ norm_num
  --> x : Space;  hx : x ≠ 0
  --> ⊢ ∫ (y : Space), (C * B 4 (b ^ 2) 0 y) ^ 2 / ‖y - x‖ = (1 - ww (‖x‖ / b)) / ‖x‖
  · have t := (B_1 2 (b^2) 0).trial
    --> t : Trial (B (2 + 2) (b ^ 2) 0)
    have i : Integrable fun y => (C * B 4 (b^2) 0 y)^2 / ‖y - x‖ := by fun_prop
    refine (newton_shells (ρ := fun r => (C * pp 4 (b^2-r^2))^2) (by fun_prop) 0 x i).trans ?_
    --> ⊢ ∫ (r : ℝ) in Ioi 0, 4 * π * r ^ 2 * (C * pp 4 (b ^ 2 - r ^ 2)) ^ 2 / max r ‖x - 0‖ = (1 - ww (‖x‖ / b)) / ‖x‖
    have p := norm_pos_iff.2 hx
    --> p : 0 < ‖x‖
    rw [sub_zero, cut hb (G := fun t => t^2*(1-t^2)^8 - t * max (t - ‖x‖/b) 0 * (1-t^2)^8) (4*π*C^2*b^18/‖x‖)
      (fun r h => by simp [pp_z _ h]), intervalIntegral.integral_sub, mom, hC, ww]
    --> ⊢ b * (4 * π * (2078505 / 32768 / (4 * π * b ^ 19)) * b ^ 18 / ‖x‖) * (∑ k ∈ Finset.range (8 + 1), (-1) ^ k * ↑(Nat.choose 8 k) * ((1 ^ (2 * k + 2 + 1) - 0 ^ (2 * k + 2 + 1)) / (↑(2 * k + 2) + 1)) - ∫ (x_1 : ℝ) in 0..1, x_1 * max (x_1 - ‖x‖ / b) 0 * (1 - x_1 ^ 2) ^ 8) = (1 - (∫ (t : ℝ) in 0..1, t * max (t - ‖x‖ / b) 0 * (1 - t ^ 2) ^ 8) * (2078505 / 32768)) / ‖x‖
    · generalize (∫ t in (0:ℝ)..1, t * max (t - ‖x‖/b) 0 * (1-t^2)^8) = I
      --> I : ℝ  ⊢ … * (… - I) = (1 - I * (2078505 / 32768)) / ‖x‖
      norm_num [Finset.sum_range_succ, Nat.choose]; /-> ⊢ … * (32768 / 2078505 - I) = (1 - I * (2078505 / 32768)) / ‖x‖ -/ field_simp
    --> ⊢ IntervalIntegrable (fun t => t ^ 2 * (1 - t ^ 2) ^ 8) volume 0 1
    any_goals exact Continuous.intervalIntegrable (by fun_prop) _ _
    --> ⊢ ∀ (t : ℝ), 0 ≤ t → 0 ≤ b ^ 2 - (b * t) ^ 2 → 4 * π * (b * t) ^ 2 * (C * pp 4 (b ^ 2 - (b * t) ^ 2)) ^ 2 / max (b * t) ‖x‖ = 4 * π * C ^ 2 * b ^ 18 / ‖x‖ * (t ^ 2 * (1 - t ^ 2) ^ 8 - t * max (t - ‖x‖ / b) 0 * (1 - t ^ 2) ^ 8)
    intro t _ h
    --> t : ℝ;  a✝ : 0 ≤ t;  h : 0 ≤ b ^ 2 - (b * t) ^ 2
    simp only [pp, max_eq_left h]
    --> ⊢ 4 * π * (b * t) ^ 2 * (C * (b ^ 2 - (b * t) ^ 2) ^ 4) ^ 2 / max (b * t) ‖x‖ = …
    rcases le_total (b*t) ‖x‖ with g | g
    --> g : b * t ≤ ‖x‖
    · rw [max_eq_right g, max_eq_right (sub_nonpos.2 ((le_div_iff₀' hb).2 g))]; /-> ⊢ … / ‖x‖ = 4 * π * C ^ 2 * b ^ 18 / ‖x‖ * (t ^ 2 * (1 - t ^ 2) ^ 8 - t * 0 * (1 - t ^ 2) ^ 8) -/ ring
    --> g : ‖x‖ ≤ b * t
    · rw [max_eq_left g, max_eq_left (sub_nonneg.2 ((div_le_iff₀' hb).2 g))]
      --> ⊢ … / (b * t) = 4 * π * C ^ 2 * b ^ 18 / ‖x‖ * (t ^ 2 * (1 - t ^ 2) ^ 8 - t * (t - ‖x‖ / b) * (1 - t ^ 2) ^ 8)
      have : t ≠ 0 := by rintro rfl; /-> t : Trial (B (2 + 2) (b ^ 2) 0);  a✝ : 0 ≤ 0;  h : 0 ≤ b ^ 2 - (b * 0) ^ 2;  g : ‖x‖ ≤ b * 0  ⊢ False -/ linarith
      field_simp; /-> ⊢ C ^ 2 * (1 - t ^ 2) ^ 8 * ‖x‖ = C ^ 2 * (1 - t ^ 2) ^ 8 * (b * t - (b * t - ‖x‖)) -/ ring
variable {b : ℝ} {χ : Space → ℝ}
theorem Bump.int (h : Bump b χ) {g : Space → ℝ} (hg : Continuous g) : Integrable fun x => χ x ^ 2 * g x :=
  intc h.c ((h.c.d.continuous.pow 2).mul hg) fun x z _ => by simp [z]
theorem Bump.iso (h : Bump b χ) (p : Space) : ∫ u, χ u ^ 2 * ⟪p, u⟫ ^ 2 = b^2/21 * ‖p‖^2 := by
  have e (k) : ∫ u, χ u ^ 2 * ⟪p, u⟫ ^ 2 = ‖p‖^2 * ∫ u, χ u ^ 2 * u k ^ 2 := by
    obtain ⟨Q, hQ⟩ : ∃ Q : Space ≃ₗᵢ[ℝ] Space, Q p = ‖p‖ • unit k := ⟨_, Submodule.reflection_sub (by simp [norm_smul, nun])⟩
    rw [← MeasureTheory.integral_comp Q (fun u => χ u ^ 2 * u k ^ 2), ← integral_const_mul]
    --> ⊢ ∫ (u : Space), χ u ^ 2 * ⟪p, u⟫ ^ 2 = ∫ (a : Space), ‖p‖ ^ 2 * (χ (Q a) ^ 2 * (Q a).ofLp k ^ 2)
    congr 1; ext u
    --> u : Space  ⊢ χ u ^ 2 * ⟪p, u⟫ ^ 2 = ‖p‖ ^ 2 * (χ (Q u) ^ 2 * (Q u).ofLp k ^ 2)
    rw [← Q.inner_map_map p u, hQ, real_inner_smul_left, uinn, h.r (Q u) u (by simp)]; /-> ⊢ χ u ^ 2 * (‖p‖ * (Q u).ofLp k) ^ 2 = ‖p‖ ^ 2 * (χ u ^ 2 * (Q u).ofLp k ^ 2) -/ ring
  have := h.m
  --> this : ∫ (x : Space), χ x ^ 2 * ‖x‖ ^ 2 = b ^ 2 / 7
  simp only [nsq, Finset.mul_sum] at this
  --> this : ∫ (x : Space), ∑ i, χ x ^ 2 * x.ofLp i ^ 2 = b ^ 2 / 7
  rw [integral_finsetSum _ fun _ _ => h.int (by fun_prop), Fin.sum_univ_three] at this
  --> this : ((∫ (a : Space), χ a ^ 2 * a.ofLp 0 ^ 2) + ∫ (a : Space), χ a ^ 2 * a.ofLp 1 ^ 2) + ∫ (a : Space), χ a ^ 2 * a.ofLp 2 ^ 2 = b ^ 2 / 7
  linear_combination (e 0 + e 1 + e 2 + ‖p‖^2 * this) / 3
theorem Bump.newton (h : Bump b χ) (d : Space) (t : ℝ) (ht : |t| * b ≤ ‖d‖) : ∫ u, χ u ^ 2 / ‖d + t • u‖ = 1 / ‖d‖ := by
  by_cases z : t = 0
  --> z : t = 0
  · simp [z, integral_div, h.n]
  --> z : ¬t = 0
  obtain ⟨x, rfl⟩ : ∃ x, d = -(t • x) := ⟨-(t⁻¹ • d), by simp [z]⟩
  --> ⊢ ∫ (u : Space), χ u ^ 2 / ‖-(t • x) + t • u‖ = 1 / ‖-(t • x)‖
  simp only [neg_add_eq_sub, ← smul_sub, norm_neg, norm_smul, norm_eq_abs, div_mul_eq_div_div_swap, integral_div] at ht ⊢
  --> ht : |t| * b ≤ |t| * ‖x‖  ⊢ (∫ (a : Space), χ a ^ 2 / ‖a - x‖) / |t| = 1 / ‖x‖ / |t|
  have := le_of_mul_le_mul_left ht (abs_pos.2 z)
  --> this : b ≤ ‖x‖
  rw [h.w x (norm_pos_iff.1 (h.pos.trans_le this)), ww_z ((one_le_div h.pos).2 this), sub_zero]
instance haarP {E F : Type*} [NormedAddCommGroup E] [NormedSpace ℝ E] [FiniteDimensional ℝ E] [MeasureSpace E] [BorelSpace E]
    [(volume : Measure E).IsAddHaarMeasure] [NormedAddCommGroup F] [NormedSpace ℝ F] [FiniteDimensional ℝ F] [MeasureSpace F] [BorelSpace F]
    [(volume : Measure F).IsAddHaarMeasure] : (volume : Measure (E × F)).IsAddHaarMeasure :=
  Measure.prod.instIsAddHaarMeasure _ _
theorem lin_int {E F : Type*} [NormedAddCommGroup E] [NormedSpace ℝ E] [FiniteDimensional ℝ E] [MeasureSpace E] [BorelSpace E]
    [(volume : Measure E).IsAddHaarMeasure] [NormedAddCommGroup F] [NormedSpace ℝ F] [FiniteDimensional ℝ F] [MeasureSpace F] [BorelSpace F]
    [(volume : Measure F).IsAddHaarMeasure] (L : E ≃L[ℝ] F) (a : F) : ∃ c > (0:ℝ), ∀ g : F → ℝ, ∫ x, g (L x + a) = c * ∫ y, g y := by
  refine ⟨Measure.addHaarScalarFactor (volume.map L) volume, Measure.addHaarScalarFactor_pos_of_isAddHaarMeasure _ _, fun g => ?_⟩
  --> g : F → ℝ
  --> ⊢ ∫ (x : E), g (L x + a) = ↑((Measure.map (⇑L) volume).addHaarScalarFactor volume) * ∫ (y : F), g y
  rw [← integral_add_right_eq_self g a]
  --> ⊢ ∫ (x : E), g (L x + a) = ↑((Measure.map (⇑L) volume).addHaarScalarFactor volume) * ∫ (x : F), g (x + a)
  refine (integral_map_equiv L.toHomeomorph.toMeasurableEquiv (fun y => g (y + a))).symm.trans ?_
  --> ⊢ ∫ (y : F), g (y + a) ∂Measure.map (⇑L.toHomeomorph.toMeasurableEquiv) volume = …
  change ∫ y, g (y+a) ∂(volume.map L) = _
  --> ⊢ ∫ (y : F), g (y + a) ∂Measure.map (⇑L) volume = …
  conv_lhs => rw [Measure.isAddLeftInvariant_eq_smul (volume.map L) volume]
  --> ⊢ ∫ (y : F), g (y + a) ∂… volume • volume = ↑((Measure.map (⇑L) volume).addHaarScalarFactor volume) * ∫ (x : F), g (x + a)
  rw [integral_smul_nnreal_measure]; /-> ⊢ … • ∫ (x : F), g (x + a) = … -/ rfl
theorem C1.aff {E F : Type*} [NormedAddCommGroup E] [NormedSpace ℝ E] [NormedAddCommGroup F] [NormedSpace ℝ F] {f : F → ℝ}
    (h : C1 f) (L : E ≃L[ℝ] F) (a : F) : C1 fun x => f (L x + a) :=
  ⟨h.d.comp (L.contDiff.add contDiff_const), h.c.comp_homeomorph (L.toHomeomorph.trans (.addRight a))⟩
end Z
end
end

-- Module Hs
section
noncomputable section
namespace Z
open QM Real Set Filter Topology Function
open scoped RealInnerProductSpace
def Has {X} [MeasureSpace X] (f : X → ℝ) (a : ℝ) : Prop := Integrable f ∧ ∫ x, f x = a
section
variable {X ι : Type*} [MeasureSpace X] {f g : X → ℝ} {a b : ℝ}
theorem Has.of (h : Integrable f) : Has f (∫ x, f x) := ⟨h, rfl⟩
theorem Has.add (h : Has f a) (k : Has g b) : Has (fun x => f x + g x) (a + b) := ⟨h.1.add k.1, by rw [integral_add h.1 k.1, h.2, k.2]⟩
theorem Has.sub (h : Has f a) (k : Has g b) : Has (fun x => f x - g x) (a - b) := ⟨h.1.sub k.1, by rw [integral_sub h.1 k.1, h.2, k.2]⟩
theorem Has.mul (h : Has f a) (c : ℝ) : Has (fun x => c * f x) (c * a) := ⟨h.1.const_mul c, by rw [integral_const_mul, h.2]⟩
theorem Has.sum {f : ι → X → ℝ} {a : ι → ℝ} (s : Finset ι) (h : ∀ i, Has (f i) (a i)) : Has (fun x => ∑ i ∈ s, f i x) (∑ i ∈ s, a i) :=
  ⟨integrable_finsetSum _ fun i _ => (h i).1, by rw [integral_finsetSum _ fun i _ => (h i).1]; simp only [(h _).2]⟩
theorem Has.eq (h : Has f a) (e : ∀ x, f x = g x) : Has g a := funext e ▸ h
theorem Has.le (h : Has f a) (k : Has g b) (e : ∀ x, f x ≤ g x) : a ≤ b := h.2 ▸ k.2 ▸ integral_mono h.1 k.1 e
theorem Has.ae (h : Has f a) (k : Has g b) (e : ∀ᵐ x, f x ≤ g x) : a ≤ b := h.2 ▸ k.2 ▸ integral_mono_ae h.1 k.1 e
theorem Has.fub {Y} [MeasureSpace Y] [SFinite (volume : Measure X)] [SFinite (volume : Measure Y)] {f : X × Y → ℝ} (h : Has f a) :
    Has (fun x => ∫ y, f (x, y)) a := ⟨h.1.integral_prod_left, (integral_prod _ h.1).symm.trans h.2⟩
theorem Has.fub' {Y} [MeasureSpace Y] [SFinite (volume : Measure X)] [SFinite (volume : Measure Y)] {f : X × Y → ℝ} (h : Has f a) :
    Has (fun y => ∫ x, f (x, y)) a := ⟨h.1.integral_prod_right, (integral_prod_symm _ h.1).symm.trans h.2⟩
end
--CUT
end Z
end
end

-- Module Kep
section
noncomputable section
namespace Z
open QM Real Set Filter Topology
open scoped RealInnerProductSpace
def Kp (q : ℝ × ℝ) : ℝ := Function.invFun (fun t => t + q.1 * sin t) q.2
theorem Kp_r (τ θ : ℝ) : Kp (τ, θ) + τ * sin (Kp (τ, θ)) = θ := by
  have h (t) : |τ * sin t| ≤ |τ| := by rw [abs_mul]; /-> ⊢ |τ| * |sin t| ≤ |τ| -/ exact mul_le_of_le_one_right (abs_nonneg _) (abs_sin_le_one _)
  exact Function.invFun_eq (f := fun t => t + τ * sin t) (mem_range_of_exists_le_of_exists_ge (by fun_prop)
    ⟨θ - |τ|, by linarith [(abs_le.1 (h (θ - |τ|))).2]⟩ ⟨θ + |τ|, by linarith [(abs_le.1 (h (θ + |τ|))).1]⟩)
theorem Kp_l {τ : ℝ} (h : |τ| < 1) (t) : Kp (τ, t + τ * sin t) = t := by
  refine Function.leftInverse_invFun (f := fun t => t + τ * sin t) (fun a b e => ?_) t
  --> a b : ℝ;  e : (fun t => t + τ * sin t) a = (fun t => t + τ * sin t) b  ⊢ a = b
  have : |a - b| = |τ| * |sin a - sin b| := by rw [← abs_mul, abs_sub_comm]; congr 1; /-> ⊢ b - a = τ * (sin a - sin b) -/ linarith [show a + τ * sin a = b + τ * sin b from e]
  exact eq_of_abs_sub_nonpos (by nlinarith [abs_sin_sub_sin_le a b, abs_nonneg τ])
theorem acos (τ t : ℝ) : |τ * cos t| ≤ |τ| := by rw [abs_mul]; exact mul_le_of_le_one_right (abs_nonneg _) (abs_cos_le_one _)
theorem Jpos {τ : ℝ} (h : |τ| < 1) (t) : 0 < 1 + τ * cos t := by linarith [(abs_le.1 (acos τ t)).1]
theorem Kp_d {τ : ℝ} (h : |τ| < 1) (θ) : ContDiffAt ℝ 1 Kp (τ, θ) := by
  rw [← Kp_r τ θ]; generalize Kp (τ, θ) = t
  --> t : ℝ  ⊢ ContDiffAt ℝ 1 Kp (τ, t + τ * sin t)
  let F : ℝ × ℝ → ℝ × ℝ := fun q => (q.1, q.2 + q.1 * sin q.2)
  have c : ContDiffAt ℝ 1 F (τ, t) := by fun_prop
  have d : HasFDerivAt (𝕜 := ℝ) F _ (τ, t) := hasFDerivAt_fst.prodMk (hasFDerivAt_snd.fun_add (hasFDerivAt_fst.fun_mul hasFDerivAt_snd.sin))
  obtain ⟨L, hL⟩ : ∃ L : (ℝ × ℝ) ≃L[ℝ] (ℝ × ℝ), HasFDerivAt F (L : (ℝ × ℝ) →L[ℝ] _) (τ, t) := by
    refine ⟨(LinearEquiv.ofInjectiveEndo (fderiv ℝ F (τ, t)).toLinearMap ?_).toContinuousLinearEquiv, d.differentiableAt.hasFDerivAt⟩
    --> ⊢ Function.Injective ⇑↑(fderiv ℝ F (τ, t))
    rw [injective_iff_map_eq_zero, d.fderiv]
    --> ⊢ ∀ (a : ℝ × ℝ), ↑((ContinuousLinearMap.fst ℝ ℝ ℝ).prod (ContinuousLinearMap.snd ℝ ℝ ℝ + ((τ, t).1 • cos (τ, t).2 • ContinuousLinearMap.snd ℝ ℝ ℝ + sin (τ, t).2 • ContinuousLinearMap.fst ℝ ℝ ℝ))) a = 0 → a = 0
    rintro ⟨a, b⟩ e
    --> a b : ℝ
    --> e : ↑((ContinuousLinearMap.fst ℝ ℝ ℝ).prod (ContinuousLinearMap.snd ℝ ℝ ℝ + ((τ, t).1 • cos (τ, t).2 • ContinuousLinearMap.snd ℝ ℝ ℝ + sin (τ, t).2 • ContinuousLinearMap.fst ℝ ℝ ℝ))) (a, b) = 0
    --> ⊢ (a, b) = 0
    simp at e ⊢
    --> e : a = 0 ∧ b + (τ * (cos t * b) + sin t * a) = 0  ⊢ a = 0 ∧ b = 0
    obtain ⟨rfl, e⟩ := e
    --> e : b + (τ * (cos t * b) + sin t * 0) = 0  ⊢ 0 = 0 ∧ b = 0
    exact ⟨rfl, mul_left_cancel₀ (Jpos h t).ne' (by linarith)⟩
  --> L : (ℝ × ℝ) ≃L[ℝ] ℝ × ℝ;  hL : HasFDerivAt F ↑L (τ, t)
  refine ContDiffAt.congr_of_eventuallyEq (x := F (τ,t)) (c.to_localInverse hL (by simp)).snd ?_
  --> ⊢ Kp =ᶠ[𝓝 (F (τ, t))] fun x => (c.localInverse hL ⋯ x).2
  have := (c.hasStrictFDerivAt' hL (by simp)).localInverse_unique (g := fun q => (q.1, Kp q)) (by
    --> ⊢ ∀ᶠ (x : ℝ × ℝ) in 𝓝 (τ, t), ((F x).1, Kp (F x)) = x
    filter_upwards [(continuous_fst.abs.tendsto (τ, t)).eventually_lt_const h] with q hq
    --> q : ℝ × ℝ;  hq : |q.1| < 1  ⊢ ((F q).1, Kp (F q)) = q
    simp [F, Kp_l hq])
  --> this : ∀ᶠ (y : ℝ × ℝ) in 𝓝 (F (τ, t)), (y.1, Kp y) = HasStrictFDerivAt.localInverse F L (τ, t) ⋯ y
  exact this.mono fun q hq => congrArg Prod.snd hq
structure Df where
  A : ℝ
  p : ℝ
  κ : Space
variable {N : ℕ}
def gr (ψ : Config N → ℝ) (i : Fin N) (y : Config N) : Space := .toLp 2 fun k => pd (unitOf i k) ψ y
theorem pd_single (ψ : Config N → ℝ) (i v y) : pd (Pi.single i v) ψ y = ⟪gr ψ i y, v⟫ := by
  have : (Pi.single i v : Config N) = ∑ k, v k • unitOf i k := by
    ext j : 1; /-> j : Fin N  ⊢ Pi.single i v j = (∑ k, v.ofLp k • unitOf i k) j -/ by_cases h : j = i <;> simp [unitOf, h, sumu]
  simp [this, inn, gr, pd, mul_comm]
theorem pd_gr (ψ : Config N → ℝ) (v y) : pd v ψ y = ∑ i, ⟪gr ψ i y, v i⟫ := by
  simp only [← pd_single, pd, ← map_sum, Finset.univ_sum_single]
namespace Df
variable (d : Df)
def θ (y : Space) : ℝ := ⟪d.κ, y⟫ + d.p
def τ (u : Space) : ℝ := d.A * ⟪d.κ, u⟫
def f (y : Space) : ℝ := d.A * sin (d.θ y)
def Φ (u y : Space) : Space := y + d.f y • u
def Y (u x : Space) : Space := x - (d.A * sin (Kp (d.τ u, d.θ x))) • u
def J (u y : Space) : ℝ := max (1 + d.τ u * cos (d.θ y)) (1/2)
theorem J_pos (u y) : 0 < d.J u y := by unfold J; /-> ⊢ 0 < max (1 + d.τ u * cos (d.θ y)) (1 / 2) -/ positivity
theorem J_eq {u} (h : |d.τ u| ≤ 1/2) (y) : d.J u y = 1 + d.τ u * cos (d.θ y) :=
  max_eq_left (by linarith [(abs_le.1 (acos (d.τ u) (d.θ y))).1])
theorem KΦ {u} (h : |d.τ u| < 1) (y) : Kp (d.τ u, d.θ (d.Φ u y)) = d.θ y := by
  rw [← Kp_l h (d.θ y)]; congr 2; simp [θ, Φ, f, τ, inner_add_right, inner_smul_right]; /-> ⊢ ⟪d.κ, y⟫ + d.A * sin (⟪d.κ, y⟫ + d.p) * ⟪d.κ, u⟫ + d.p = ⟪d.κ, y⟫ + d.p + d.A * ⟪d.κ, u⟫ * sin (⟪d.κ, y⟫ + d.p) -/ ring
theorem YΦ {u} (h : |d.τ u| < 1) (y) : d.Y u (d.Φ u y) = y := by rw [Y, d.KΦ h]; /-> ⊢ d.Φ u y - (d.A * sin (d.θ y)) • u = y -/ simp [Φ, f]
theorem ΦY (u x) : d.Φ u (d.Y u x) = x := by
  have : d.θ (d.Y u x) = Kp (d.τ u, d.θ x) := by
    have := Kp_r (d.τ u) (d.θ x)
    --> this : Kp (d.τ u, d.θ x) + d.τ u * sin (Kp (d.τ u, d.θ x)) = d.θ x
    simp only [Y, θ, τ, inner_sub_right, inner_smul_right] at this ⊢; /-> this : Kp (d.A * ⟪d.κ, u⟫, ⟪d.κ, x⟫ + d.p) + d.A * ⟪d.κ, u⟫ * sin (Kp (d.A * ⟪d.κ, u⟫, ⟪d.κ, x⟫ + d.p)) = ⟪d.κ, x⟫ + d.p  ⊢ ⟪d.κ, x⟫ - d.A * sin (Kp (d.A * ⟪d.κ, u⟫, ⟪d.κ, x⟫ + d.p)) * ⟪d.κ, u⟫ + d.p = Kp (d.A * ⟪d.κ, u⟫, ⟪d.κ, x⟫ + d.p) -/ linarith
  rw [Φ, f, this]; /-> ⊢ d.Y u x + (d.A * sin (Kp (d.τ u, d.θ x))) • u = x -/ simp [Y]
theorem θ_d (y) : HasFDerivAt d.θ (innerSL ℝ d.κ) y := (innerSL ℝ d.κ).hasFDerivAt.add_const _
@[fun_prop] theorem θ_1 : ContDiff ℝ 1 d.θ := (innerSL ℝ d.κ).contDiff.add contDiff_const
@[fun_prop] theorem τ_1 : ContDiff ℝ 1 d.τ := contDiff_const.mul (innerSL ℝ d.κ).contDiff
@[fun_prop] theorem θ_c : Continuous d.θ := d.θ_1.continuous
@[fun_prop] theorem τ_c : Continuous d.τ := d.τ_1.continuous
theorem cov {u} (h : |d.τ u| ≤ 1/2) (g : Config N → ℝ) :
    ∫ x, g x = ∫ y : Config N, (∏ i, d.J u (y i)) * g fun i => d.Φ u (y i) := by
  have h1 (y) : ∃ L : Space →L[ℝ] Space, HasFDerivAt (d.Φ u) L y ∧ L.det = d.J u y := by
    refine ⟨_, (hasFDerivAt_id y).add (((d.θ_d y).sin.const_mul d.A).smul_const u), ?_⟩
    --> ⊢ (ContinuousLinearMap.id ℝ Space + (d.A • cos (d.θ y) • (innerSL ℝ) d.κ).smulRight u).det = d.J u y
    rw [ContinuousLinearMap.det, ← LinearMap.det_toMatrix (EuclideanSpace.basisFun (Fin 3) ℝ).toBasis, Matrix.det_fin_three, d.J_eq h]
    simp [LinearMap.toMatrix_apply, τ, inn, Fin.sum_univ_three]; ring
  choose L hL hd using h1
  --> L : Space → Space →L[ℝ] Space;  hL : ∀ (y : Space), HasFDerivAt (d.Φ u) (L y) y
  --> hd : ∀ (y : Space), (L y).det = d.J u y
  have := integral_image_eq_integral_abs_det_fderiv_smul volume (f := fun (y : Config N) i => d.Φ u (y i))
    (f' := fun y => .pi fun i => (L (y i)).comp (.proj i)) .univ
    (fun y _ => HasFDerivAt.hasFDerivWithinAt (hasFDerivAt_pi.2 fun i => by have := (hL (y i)).comp y (hasFDerivAt_apply (𝕜 := ℝ) i y); /-> y : Config N;  x✝ : y ∈ univ;  i : Fin N;  this : HasFDerivAt (d.Φ u ∘ fun f => f i) (L (y i) ∘SL ContinuousLinearMap.proj i) y  ⊢ HasFDerivAt (fun y => d.Φ u (y i)) (L (y i) ∘SL ContinuousLinearMap.proj i) y -/ exact this))
    (fun a _ b _ e => funext fun i => by simpa [d.YΦ (show |d.τ u| < 1 by linarith)] using congrArg (d.Y u) (congrFun e i)) g
  --> this : ∫ (x : Config N) in (fun y i => d.Φ u (y i)) '' univ, g x = ∫ (x : Config N) in univ, |(ContinuousLinearMap.pi fun i => L (x i) ∘SL ContinuousLinearMap.proj i).det| • g fun i => d.Φ u (x i)
  rw [image_univ_of_surjective fun x => ⟨fun i => d.Y u (x i), by simp [ΦY]⟩] at this
  --> this : ∫ (x : Config N) in univ, g x = …
  simpa only [Measure.restrict_univ, ContinuousLinearMap.det_pi, hd, Finset.abs_prod, abs_of_pos (d.J_pos _ _), smul_eq_mul] using this
def w (u y : Space) (s : ℝ) (p : Space) : ℝ := d.A * cos (d.θ y) * ⟪p, u⟫ / d.J u y - s * d.τ u * sin (d.θ y) / 2 / d.J u y ^ 2
def G (u y : Space) (s : ℝ) (p : Space) : Space := p - d.w u y s p • d.κ
def D (u y : Space) (s : ℝ) (p : Space) : Space := d.f y • d.G u y s p + (s * d.A * cos (d.θ y) / 2 / d.J u y) • d.κ
def lw (u x : Space) : ℝ := -log (1 + d.τ u * cos (Kp (d.τ u, d.θ x))) / 2
def Wt (u : Space) (y : Config N) : ℝ := exp (∑ i, d.lw u (d.Φ u (y i)))
theorem Wt_sq {u} (h : |d.τ u| ≤ 1/2) (y : Config N) : (∏ i, d.J u (y i)) * d.Wt u y ^ 2 = 1 := by
  rw [Wt, exp_sum, ← Finset.prod_pow, ← Finset.prod_mul_distrib]
  --> ⊢ ∏ x, d.J u (y x) * rexp (d.lw u (d.Φ u (y x))) ^ 2 = 1
  refine Finset.prod_eq_one fun i _ => ?_
  --> i : Fin N;  x✝ : i ∈ Finset.univ  ⊢ d.J u (y i) * rexp (d.lw u (d.Φ u (y i))) ^ 2 = 1
  rw [lw, d.KΦ (by linarith), ← d.J_eq h, sq, ← exp_add, add_halves, exp_neg, exp_log (d.J_pos _ _), mul_inv_cancel₀ (d.J_pos _ _).ne']
def Ψ (χ : Space → ℝ) (ψ : Config N → ℝ) (q : Space × Config N) : ℝ :=
  χ q.1 * ψ (fun i => d.Y q.1 (q.2 i)) * exp (∑ i, d.lw q.1 (q.2 i))
variable {b : ℝ} {χ : Space → ℝ} {ψ : Config N → ℝ}
theorem Ψ_out (hχ : Bump b χ) {q : Space × Config N} (h : b < ‖q.1‖) : d.Ψ χ ψ =ᶠ[𝓝 q] 0 := by
  filter_upwards [(continuous_fst.norm.tendsto q).eventually_const_lt h] with r hr
  --> r : Space × Config N;  hr : b < ‖r.1‖  ⊢ d.Ψ χ ψ r = 0 r
  simp [Ψ, not_not.1 (mt (hχ.z r.1) hr.not_ge)]
theorem Ψ_1 (hχ : Bump b χ) (hψ : C1 ψ) (hb : ∀ u, ‖u‖ ≤ b → |d.τ u| ≤ 1/2) : C1 (d.Ψ χ ψ) := by
  constructor
  --> ⊢ ContDiff ℝ 1 (d.Ψ χ ψ)
  · refine contDiff_iff_contDiffAt.2 fun q => ?_
    --> q : Space × Config N  ⊢ ContDiffAt ℝ 1 (d.Ψ χ ψ) q
    rcases lt_or_ge b ‖q.1‖ with h | h
    --> h : b < ‖q.1‖
    · exact (contDiffAt_const (c := (0:ℝ))).congr_of_eventuallyEq (d.Ψ_out hχ h)
    --> h : ‖q.1‖ ≤ b
    have t : |d.τ q.1| < 1 := by linarith [hb _ h]
    have k (i) : ContDiffAt ℝ 1 (fun q : Space × Config N => Kp (d.τ q.1, d.θ (q.2 i))) q :=
      (Kp_d t _).comp q (f := fun q : Space × Config N => (d.τ q.1, d.θ (q.2 i))) (ContDiff.contDiffAt (by fun_prop))
    refine ((hχ.c.d.comp contDiff_fst).contDiffAt.mul (hψ.d.comp_contDiffAt q (contDiffAt_pi.2 fun i => ?_))).mul (ContDiffAt.sum fun i _ => ?_).exp
    --> i : Fin N  ⊢ ContDiffAt ℝ 1 (fun x => d.Y x.1 (x.2 i)) q
    · exact .sub (by fun_prop) ((contDiffAt_const.mul (k i).sin).smul contDiffAt_fst)
    --> i : Fin N;  x✝ : i ∈ Finset.univ  ⊢ ContDiffAt ℝ 1 (fun x => d.lw x.1 (x.2 i)) q
    · exact ((contDiffAt_const.add ((d.τ_1.comp contDiff_fst).contDiffAt.mul (k i).cos)).log (Jpos t _).ne').neg.div_const 2
  --> ⊢ HasCompactSupport (d.Ψ χ ψ)
  · refine .of_support_subset_isCompact ((IsCompact.prod hχ.c.c hψ.c).image (f := fun q => (q.1, fun i => d.Φ q.1 (q.2 i))) (by unfold Φ f; fun_prop)) fun q hq => ?_
    --> q : Space × Config N;  hq : q ∈ Function.support (d.Ψ χ ψ)
    --> ⊢ q ∈ (fun q => (q.1, fun i => d.Φ q.1 (q.2 i))) '' tsupport χ ×ˢ tsupport ψ
    have := mul_ne_zero_iff.1 (left_ne_zero_of_mul hq)
    --> this : χ q.1 ≠ 0 ∧ (ψ fun i => d.Y q.1 (q.2 i)) ≠ 0
    exact ⟨(q.1, fun i => d.Y q.1 (q.2 i)), ⟨subset_tsupport _ this.1, subset_tsupport _ this.2⟩, by simp [ΦY]⟩
theorem θ_l (x v) : HasDerivAt (fun t : ℝ => d.θ (x + t • v)) ⟪d.κ, v⟫ 0 := (d.θ_d _).comp_hasDerivAt 0 (line_d x v)
theorem one_d {u} (h : |d.τ u| ≤ 1/2) (y a v : Space) : ∃ Y' l', HasDerivAt (fun t : ℝ => d.Y (u + t • a) (d.Φ u y + t • v)) Y' 0 ∧
    HasDerivAt (fun t : ℝ => d.lw (u + t • a) (d.Φ u y + t • v)) l' 0 ∧ ∀ s p, ⟪p, Y'⟫ + s * l' = ⟪d.G u y s p, v⟫ - ⟪d.D u y s p, a⟫ := by
  have t : |d.τ u| < 1 := by linarith
  have dτ : HasDerivAt (fun t : ℝ => d.τ (u + t • a)) (d.τ a) 0 := ((innerSL ℝ d.κ).hasFDerivAt.comp_hasDerivAt 0 (line_d u a)).const_mul d.A
  have dθ := d.θ_l (d.Φ u y) v
  --> dθ : HasDerivAt (fun t => d.θ (d.Φ u y + t • v)) ⟪d.κ, v⟫ 0
  obtain ⟨K, k⟩ : ∃ K, HasDerivAt (fun t : ℝ => Kp (d.τ (u + t • a), d.θ (d.Φ u y + t • v))) K 0 :=
    ⟨_, ((Kp_d t (d.θ (d.Φ u y))).differentiableAt (by simp)).hasFDerivAt.comp_hasDerivAt_of_eq 0 (dτ.prodMk dθ) (by simp)⟩
  have e := k.fun_add (dτ.fun_mul k.sin)
  --> e : HasDerivAt (fun i => Kp (d.τ (u + i • a), d.θ (d.Φ u y + i • v)) + d.τ (u + i • a) * sin (Kp (d.τ (u + i • a), d.θ (d.Φ u y + i • v)))) (K + (d.τ a * sin (Kp (d.τ (u + 0 • a), d.θ (d.Φ u y + 0 • v))) + d.τ (u + 0 • a) * (cos (Kp (d.τ (u + 0 • a), d.θ (d.Φ u y + 0 • v))) * K))) 0
  simp only [Kp_r] at e
  --> e : HasDerivAt (fun i => d.θ (d.Φ u y + i • v)) … 0
  have e := dθ.unique e
  --> e : ⟪d.κ, v⟫ = K + …
  refine ⟨_, _, (line_d _ v).fun_sub ((k.sin.const_mul d.A).fun_smul (line_d u a)),
    (((dτ.fun_mul k.cos).const_add 1).log (by simpa using (Jpos t _).ne')).fun_neg.div_const 2, fun s p => ?_⟩
  --> s : ℝ;  p : Space
  --> ⊢ ⟪p, v - ((d.A * sin (Kp (d.τ (u + 0 • a), d.θ (d.Φ u y + 0 • v)))) • a + (d.A * (cos (Kp (d.τ (u + 0 • a), d.θ (d.Φ u y + 0 • v))) * K)) • (u + 0 • a))⟫ + s * (-((d.τ a * cos (Kp (d.τ (u + 0 • a), d.θ (d.Φ u y + 0 • v))) + d.τ (u + 0 • a) * (-sin (Kp (d.τ (u + 0 • a), d.θ (d.Φ u y + 0 • v))) * K)) / (1 + d.τ (u + 0 • a) * cos (Kp (d.τ (u + 0 • a), d.θ (d.Φ u y + 0 • v))))) / 2) = ⟪d.G u y s p, v⟫ - ⟪d.D u y s p, a⟫
  simp only [zero_smul, add_zero, d.KΦ t] at e ⊢
  --> e : ⟪d.κ, v⟫ = K + (d.τ a * sin (d.θ y) + d.τ u * (cos (d.θ y) * K))
  --> ⊢ ⟪p, v - ((d.A * sin (d.θ y)) • a + (d.A * (cos (d.θ y) * K)) • u)⟫ + s * (-((d.τ a * cos (d.θ y) + d.τ u * (-sin (d.θ y) * K)) / (1 + d.τ u * cos (d.θ y))) / 2) = ⟪d.G u y s p, v⟫ - ⟪d.D u y s p, a⟫
  simp only [D, G, w, f, d.J_eq h, inner_sub_left, inner_add_left, real_inner_smul_left, inner_sub_right, inner_add_right, inner_smul_right, e]
  rw [show d.τ a = d.A * ⟪d.κ, a⟫ from rfl]
  have := (Jpos t (d.θ y)).ne'
  --> this : 1 + d.τ u * cos (d.θ y) ≠ 0  ⊢ (long)
  generalize hJ : 1 + d.τ u * cos (d.θ y) = J at this ⊢
  --> J : ℝ;  hJ : 1 + d.τ u * cos (d.θ y) = J;  this : J ≠ 0  ⊢ (long)
  field_simp; subst hJ; /-> this : 1 + d.τ u * cos (d.θ y) ≠ 0  ⊢ (long) -/ ring
theorem Ψ_v {u} (h : |d.τ u| ≤ 1/2) (y : Config N) : d.Ψ χ ψ (u, fun i => d.Φ u (y i)) = d.Wt u y * (χ u * ψ y) := by
  simp only [Ψ, Wt, d.YΦ (show |d.τ u| < 1 by linarith)]; /-> ⊢ (χ u * ψ fun i => y i) * rexp (∑ x, d.lw u (d.Φ u (y x))) = rexp (∑ x, d.lw u (d.Φ u (y x))) * (χ u * ψ y) -/ ring
theorem Ψ_d (hχ : C1 χ) (hψ : C1 ψ) (hΨ : C1 (d.Ψ χ ψ)) {u} (h : |d.τ u| ≤ 1/2) (y v : Config N) (a) :
    pd (a, v) (d.Ψ χ ψ) (u, fun i => d.Φ u (y i)) = d.Wt u y * (pd a χ u * ψ y +
      χ u * ∑ i, (⟪d.G u (y i) (ψ y) (gr ψ i y), v i⟫ - ⟪d.D u (y i) (ψ y) (gr ψ i y), a⟫)) := by
  choose Y' l' h1 h2 h3 using fun i => d.one_d h (y i) a (v i)
  --> Y' : Fin N → Space;  l' : Fin N → ℝ
  --> h1 : ∀ (i : Fin N), HasDerivAt (fun t => d.Y (u + t • a) (d.Φ u (y i) + t • v i)) (Y' i) 0
  --> h2 : ∀ (i : Fin N), HasDerivAt (fun t => d.lw (u + t • a) (d.Φ u (y i) + t • v i)) (l' i) 0
  --> h3 : ∀ (i : Fin N) (s : ℝ) (p : Space), ⟪p, Y' i⟫ + s * l' i = ⟪d.G u (y i) s p, v i⟫ - ⟪d.D u (y i) s p, a⟫
  have t : |d.τ u| < 1 := by linarith
  have p := (hψ.df y).hasFDerivAt.comp_hasDerivAt_of_eq 0 (hasDerivAt_pi.2 h1) (by simp [d.YΦ t])
  --> p : HasDerivAt (ψ ∘ fun x i => d.Y (u + x • a) (d.Φ u (y i) + x • v i)) ((fderiv ℝ ψ y) Y') 0
  refine (pd_of_line (v := (a, v)) (hΨ.df (u, fun i => d.Φ u (y i))) (((pd_line hχ.df u a).fun_mul p).fun_mul (HasDerivAt.fun_sum (u := .univ) fun i _ => h2 i).exp)).trans ?_
  --> ⊢ (pd a χ u * (ψ ∘ fun x i => d.Y (u + x • a) (d.Φ u (y i) + x • v i)) 0 + χ (u + 0 • a) * (fderiv ℝ ψ y) Y') * rexp (∑ i, d.lw ((u, fun i => d.Φ u (y i)) + 0 • (a, v)).1 (((u, fun i => d.Φ u (y i)) + 0 • (a, v)).2 i)) + χ (u + 0 • a) * (ψ ∘ fun x i => d.Y (u + x • a) (d.Φ u (y i) + x • v i)) 0 * (rexp (∑ i, d.lw (u + 0 • a) (d.Φ u (y i) + 0 • v i)) * ∑ i, l' i) = …
  simp only [← h3, Finset.sum_add_distrib, ← pd_gr, ← Finset.mul_sum, Function.comp, zero_smul, add_zero, d.YΦ t, Wt, pd]; /-> ⊢ (((fderiv ℝ χ u) a * ψ fun i => y i) + χ u * (fderiv ℝ ψ y) Y') * rexp (∑ x, d.lw u (d.Φ u (y x))) + (χ u * ψ fun i => y i) * (rexp (∑ x, d.lw u (d.Φ u (y x))) * ∑ i, l' i) = rexp (∑ x, d.lw u (d.Φ u (y x))) * ((fderiv ℝ χ u) a * ψ y + χ u * ((fderiv ℝ ψ y) Y' + ψ y * ∑ i, l' i)) -/ ring
theorem J_ne (u y) : d.J u y ≠ 0 := (d.J_pos u y).ne'
section
variable {X : Type*} [TopologicalSpace X] {u y p : X → Space} {s : X → ℝ}
@[fun_prop] theorem J_c (hu : Continuous u) (hy : Continuous y) : Continuous fun x => d.J (u x) (y x) := by unfold J; /-> ⊢ Continuous[inst✝, _] fun x => max (1 + d.τ (u x) * cos (d.θ (y x))) (1 / 2) -/ fun_prop
@[fun_prop] theorem G_c (hu : Continuous u) (hy : Continuous y) (hs : Continuous s) (hp : Continuous p) :
    Continuous fun x => d.G (u x) (y x) (s x) (p x) := by unfold G w; /-> ⊢ Continuous[inst✝, _] fun x => p x - (d.A * cos (d.θ (y x)) * ⟪p x, u x⟫ / d.J (u x) (y x) - s x * d.τ (u x) * sin (d.θ (y x)) / 2 / d.J (u x) (y x) ^ 2) • d.κ -/ fun_prop (disch := simp [J_ne])
@[fun_prop] theorem D_c (hu : Continuous u) (hy : Continuous y) (hs : Continuous s) (hp : Continuous p) :
    Continuous fun x => d.D (u x) (y x) (s x) (p x) := by unfold D f; /-> ⊢ Continuous[inst✝, _] fun x => (d.A * sin (d.θ (y x))) • d.G (u x) (y x) (s x) (p x) + (s x * d.A * cos (d.θ (y x)) / 2 / d.J (u x) (y x)) • d.κ -/ fun_prop (disch := simp [J_ne])
end
theorem G_m (u y s p) (t : ℝ) : d.G u y (t * s) (t • p) = t • d.G u y s p := by
  ext k; simp [G, w, real_inner_smul_left]; /-> k : Fin 3  ⊢ t * p.ofLp k - (d.A * cos (d.θ y) * (t * ⟪p, u⟫) / d.J u y - t * s * d.τ u * sin (d.θ y) / 2 / d.J u y ^ 2) * d.κ.ofLp k = t * (p.ofLp k - (d.A * cos (d.θ y) * ⟪p, u⟫ / d.J u y - s * d.τ u * sin (d.θ y) / 2 / d.J u y ^ 2) * d.κ.ofLp k) -/ ring
theorem D_m (u y s p) (t : ℝ) : d.D u y (t * s) (t • p) = t • d.D u y s p := by
  ext k; simp [D, G_m]; /-> k : Fin 3  ⊢ d.f y * (t * (d.G u y s p).ofLp k) + t * s * d.A * cos (d.θ y) / 2 / d.J u y * d.κ.ofLp k = t * (d.f y * (d.G u y s p).ofLp k) + t * (s * d.A * cos (d.θ y) / 2 / d.J u y * d.κ.ofLp k) -/ ring
theorem G_0 (u y) : d.G u y 0 0 = 0 := by simp [G, w]
theorem D_0 (u y) : d.D u y 0 0 = 0 := by simp [D, G_0]
end Df
def g1 (η : Space → ℝ) (y : Space) : Space := .toLp 2 fun k => pd (unit k) η y
theorem pd_g1 (η : Space → ℝ) (v y) : pd v η y = ⟪g1 η y, v⟫ := by
  conv_lhs => rw [← sumu v]
  --> ⊢ pd (∑ k, v.ofLp k • QM.unit k) η y = ⟪g1 η y, v⟫
  simp [inn, g1, pd, mul_comm]
theorem Df.skew (d : Df) {η : Space → ℝ} (hη : C1 η) {u} (h : |d.τ u| ≤ 1/2) (k) (a c : ℝ) :
    ∫ y, η y * (a * d.G u y (η y) (g1 η y) k + c * d.D u y (η y) (g1 η y) k) = 0 := by
  have j (y) := (Jpos (show |d.τ u| < 1 by linarith) (d.θ y)).ne'
  --> j : ∀ (y : Space), 1 + d.τ u * cos (d.θ y) ≠ 0
  have s : C1 fun y => η y * η y := hη.mul hη.d
  have c1 : C1 fun y => (a + c * (d.A * sin (d.θ y))) * (η y * η y) := s.mul (by fun_prop)
  have c2 := c1.mul (g := fun y => d.A * cos (d.θ y) / (1 + d.τ u * cos (d.θ y))) (.div (by fun_prop) (by fun_prop) j)
  --> c2 : C1 fun x => d.A * cos (d.θ x) / (1 + d.τ u * cos (d.θ x)) * ((a + c * (d.A * sin (d.θ x))) * (η x * η x))
  have l (y v) := ((((d.θ_l y v).sin.const_mul d.A).const_mul c).const_add a).fun_mul ((pd_line hη.df y v).fun_mul (pd_line hη.df y v))
  --> l : ∀ (y v : Space), HasDerivAt (fun i => (a + c * (d.A * sin (d.θ (y + i • v)))) * (η (y + i • v) * η (y + i • v))) (c * (d.A * (cos (d.θ (y + 0 • v)) * ⟪d.κ, v⟫)) * (η (y + 0 • v) * η (y + 0 • v)) + (a + c * (d.A * sin (d.θ (y + 0 • v)))) * (pd v η y * η (y + 0 • v) + η (y + 0 • v) * pd v η y)) 0
  have e1 (y) := pd_of_line (c1.df y) (l y (unit k))
  --> e1 : ∀ (y : Space), pd (QM.unit k) (fun y => (a + c * (d.A * sin (d.θ y))) * (η y * η y)) y = c * (d.A * (cos (d.θ (y + 0 • QM.unit k)) * ⟪d.κ, QM.unit k⟫)) * (η (y + 0 • QM.unit k) * η (y + 0 • QM.unit k)) + (a + c * (d.A * sin (d.θ (y + 0 • QM.unit k)))) * (pd (QM.unit k) η y * η (y + 0 • QM.unit k) + η (y + 0 • QM.unit k) * pd (QM.unit k) η y)
  have e2 (y) := pd_of_line (c2.df y) ((((d.θ_l y u).cos.const_mul d.A).fun_div (((d.θ_l y u).cos.const_mul (d.τ u)).const_add 1) (j _)).fun_mul (l y u))
  have key {f g : Space → ℝ} (hf : Trial f) (hg : Trial g) : ∫ y, (pd (unit k) f y / 2 - d.κ k / 2 * pd u g y) = 0 := by
    rw [integral_sub (by fun_prop) (by fun_prop), integral_div, integral_const_mul, integral_pd hf, integral_pd hg]; /-> ⊢ 0 / 2 - d.κ.ofLp k / 2 * 0 = 0 -/ simp
  rw [← key c1.trial c2.trial]; congr 1; ext y
  --> y : Space
  --> ⊢ … = pd (QM.unit k) (fun y => (a + c * (d.A * sin (d.θ y))) * (η y * η y)) y / 2 - d.κ.ofLp k / 2 * pd u (fun x => d.A * cos (d.θ x) / (1 + d.τ u * cos (d.θ x)) * ((a + c * (d.A * sin (d.θ x))) * (η x * η x))) y
  rw [e1, e2]
  simp only [zero_smul, add_zero, pd_g1 η, innu, D, G, w, f, d.J_eq h, PiLp.add_apply, PiLp.sub_apply, PiLp.smul_apply, smul_eq_mul]
  have := j y
  --> this : 1 + d.τ u * cos (d.θ y) ≠ 0  ⊢ (long)
  generalize hJ : 1 + d.τ u * cos (d.θ y) = J at this ⊢
  --> J : ℝ;  hJ : 1 + d.τ u * cos (d.θ y) = J;  this : J ≠ 0  ⊢ (long)
  field_simp; subst hJ; unfold τ; ring
end Z
end
end

-- Module Avg
section
noncomputable section
namespace Z
open QM Real Set Filter Topology
open scoped RealInnerProductSpace
def cX (δ : ℝ) : ℝ := (2 + δ^2) * (1 / (1-δ^2))^2
def cZ (δ : ℝ) : ℝ := 6 * (1 + δ^2) * (1 / (1-δ^2))^3
def cY (δ : ℝ) : ℝ := (1 + δ^2) * (5 + δ^2) * (1 / (1-δ^2))^4
theorem c_nn {δ : ℝ} (h0 : 0 ≤ δ) (h : δ ≤ 1/2) : 0 ≤ cX δ ∧ 0 ≤ cZ δ ∧ 0 ≤ cY δ := by
  have : 0 < 1 - δ^2 := by nlinarith
  unfold cX cZ cY; /-> ⊢ 0 ≤ (2 + δ ^ 2) * (1 / (1 - δ ^ 2)) ^ 2 ∧ 0 ≤ 6 * (1 + δ ^ 2) * (1 / (1 - δ ^ 2)) ^ 3 ∧ 0 ≤ (1 + δ ^ 2) * (5 + δ ^ 2) * (1 / (1 - δ ^ 2)) ^ 4 -/ exact ⟨by positivity, by positivity, by positivity⟩
theorem symm_le {s δ k P z X Y M : ℝ} (hs : |s| ≤ δ) (hδ : δ ≤ 1/2) (hk : 0 ≤ k) (hz : z^2 ≤ P * k) (hP : 0 ≤ P) (hM : X * Y ≤ M) (M0 : 0 ≤ M) :
    let w := X / (1+s) + Y / (1+s)^2
    let v := -X / (1-s) - Y / (1-s)^2
    k * (w^2 + v^2) - 2 * z * (w + v) ≤ 2 * (s^2 * P + k * (cX δ * X^2 + cZ δ * M + cY δ * Y^2)) := by
  intro w v
  --> w v : ℝ
  --> ⊢ k * (w ^ 2 + v ^ 2) - 2 * z * (w + v) ≤ 2 * (s ^ 2 * P + k * (cX δ * X ^ 2 + cZ δ * M + cY δ * Y ^ 2))
  obtain ⟨a, b⟩ := abs_le.1 hs
  --> a : -δ ≤ s;  b : s ≤ δ
  have s2 : s^2 ≤ δ^2 := sq_le_sq' a b
  have d : 0 < 1 - δ^2 := by nlinarith
  have d' : 0 < 1 - s^2 := by linarith
  have p : 1 + s ≠ 0 := by linarith
  have m : 1 - s ≠ 0 := by linarith
  obtain ⟨W, hW⟩ : ∃ W, W = X * (1/(1-s^2)) + 2 * Y * (1/(1-s^2))^2 := ⟨_, rfl⟩
  have e : k * (w^2 + v^2) - 2 * z * (w + v) = 2 * (2 * z * s * W - k * W^2 + k * (cX s * X^2 + cZ s * (X*Y) + cY s * Y^2)) := by
    simp only [w, v, hW, cX, cY, cZ, show 1 - s^2 = (1+s)*(1-s) by ring]; field_simp; ring
  have : 2 * z * s * W - k * W^2 ≤ s^2 * P := by
    have := le_of_sq_le_sq (a := 2*z*s*W) (b := s^2*P + k*W^2) (by nlinarith [sq_nonneg (s^2*P - k*W^2), mul_le_mul_of_nonneg_left hz (sq_nonneg (s*W))]) (by positivity)
    --> this : 2 * z * s * W ≤ s ^ 2 * P + k * W ^ 2
    linarith
  have h1 : cX s ≤ cX δ := by unfold cX; /-> ⊢ (2 + s ^ 2) * (1 / (1 - s ^ 2)) ^ 2 ≤ (2 + δ ^ 2) * (1 / (1 - δ ^ 2)) ^ 2 -/ gcongr (2 + ?_) * (1/(1- ?_))^2
  have h2 : cZ s ≤ cZ δ := by unfold cZ; /-> ⊢ 6 * (1 + s ^ 2) * (1 / (1 - s ^ 2)) ^ 3 ≤ 6 * (1 + δ ^ 2) * (1 / (1 - δ ^ 2)) ^ 3 -/ gcongr 6 * (1 + ?_) * (1/(1- ?_))^3
  have h3 : cY s ≤ cY δ := by unfold cY; /-> ⊢ (1 + s ^ 2) * (5 + s ^ 2) * (1 / (1 - s ^ 2)) ^ 4 ≤ (1 + δ ^ 2) * (5 + δ ^ 2) * (1 / (1 - δ ^ 2)) ^ 4 -/ gcongr (1 + ?_) * (5 + ?_) * (1/(1- ?_))^4
  have : cZ s * (X*Y) ≤ cZ δ * M := (mul_le_mul_of_nonneg_left hM (by unfold cZ; positivity)).trans (by gcongr)
  rw [e]; /-> ⊢ 2 * (2 * z * s * W - k * W ^ 2 + k * (cX s * X ^ 2 + cZ s * (X * Y) + cY s * Y ^ 2)) ≤ … -/ gcongr 2 * (?_ + k * (?_ * _ + ?_ + ?_ * _))
theorem young {e : ℝ} (h : 0 < e) (a b : ℝ) : a * b ≤ e * a^2 + b^2 / (4*e) := by
  have : e * a^2 + b^2 / (4*e) - a*b = (2*e*a-b)^2/(4*e) := by field_simp; ring
  exact sub_nonneg.1 (this ▸ by positivity)
theorem young2 {e : ℝ} (h : 0 < e) (a b : ℝ) : (a + b)^2 ≤ (1+e) * a^2 + (1+1/e) * b^2 := by
  linear_combination young h a (2*b)
theorem cs2 (p q : Space) : ⟪p, q⟫^2 ≤ ‖p‖^2 * ‖q‖^2 := by
  rw [← mul_pow, ← sq_abs]; gcongr; /-> ⊢ |⟪p, q⟫| ≤ ‖p‖ * ‖q‖ -/ exact abs_real_inner_le_norm _ _
variable {b k e e' δ : ℝ} {χ : Space → ℝ} (d : Df)
theorem G_avg (hχ : Bump b χ) (hδ : δ ≤ 1/2) (hb : ∀ u, ‖u‖ ≤ b → |d.τ u| ≤ δ) (hk : ‖d.κ‖ ≤ k) (he : 0 < e) (y s p) :
    ∫ u, χ u ^ 2 * ‖d.G u y s p‖^2 ≤ ‖p‖^2 + b^2/21 * d.A^2 * k^2 * (‖p‖^2 * ((1 + cX δ) * cos (d.θ y)^2 + cZ δ * e * sin (d.θ y)^2) +
      s^2 * k^2 * (cZ δ / (16*e) * cos (d.θ y)^2 + cY δ / 4 * sin (d.θ y)^2)) := by
  obtain ⟨x0, z0, y0⟩ := c_nn ((abs_nonneg _).trans (hb 0 (by simp [hχ.pos.le]))) hδ
  --> x0 : 0 ≤ cX δ;  z0 : 0 ≤ cZ δ;  y0 : 0 ≤ cY δ
  obtain ⟨C, hC⟩ : ∃ C, cos (d.θ y) = C := ⟨_, rfl⟩
  obtain ⟨S, hS⟩ : ∃ C, sin (d.θ y) = C := ⟨_, rfl⟩
  have pt (u) : χ u ^ 2 * ‖d.G u y s p‖^2 + χ u ^ 2 * ‖d.G (-u) y s p‖^2 ≤ 2 * ‖p‖^2 * (χ u ^2 * 1) +
      2 * d.A^2 * ‖d.κ‖^2 * (cX δ * C^2 + cZ δ * e * S^2) * (χ u ^ 2 * ⟪p, u⟫^2) +
      2 * d.A^2 * (C^2 * ‖p‖^2 + ‖d.κ‖^2 * s^2 * (cZ δ / (16*e) * C^2 + cY δ / 4 * S^2)) * (χ u ^ 2 * ⟪d.κ, u⟫^2) := by
    by_cases z : χ u = 0
    --> z : χ u = 0
    · simp [z]
    --> z : ¬χ u = 0
    have t := hb u (hχ.z u z)
    --> t : |d.τ u| ≤ δ
    have n : d.τ (-u) = -d.τ u := by simp [Df.τ]
    have := symm_le (X := d.A * C * ⟪p,u⟫) (Y := -(s * d.τ u * S / 2)) ((acos _ (d.θ y)).trans t) hδ (sq_nonneg ‖d.κ‖) (cs2 p d.κ) (sq_nonneg _)
      (le_of_eq_of_le (by ring) (young he (d.A * S * ⟪p,u⟫) (-(s * d.τ u * C / 2)))) (by positivity)
    simp only [Df.G, norm_sub_sq_real, norm_smul, mul_pow |_|, norm_eq_abs, sq_abs, inner_smul_right, Df.w,
      d.J_eq (t.trans hδ), d.J_eq (u := -u) (by rw [n, abs_neg]; linarith), n, inner_neg_right, hC, hS, neg_mul, ← sub_eq_add_neg] at this ⊢
    generalize 1 + d.τ u * C = J at this ⊢
    --> J : ℝ
    --> ⊢ χ u ^ 2 * (‖p‖ ^ 2 - 2 * ((d.A * C * ⟪p, u⟫ / J - s * d.τ u * S / 2 / J ^ 2) * ⟪p, d.κ⟫) + (d.A * C * ⟪p, u⟫ / J - s * d.τ u * S / 2 / J ^ 2) ^ 2 * ‖d.κ‖ ^ 2) + χ u ^ 2 * (‖p‖ ^ 2 - 2 * ((d.A * C * -⟪p, u⟫ / (1 - d.τ u * C) - s * -d.τ u * S / 2 / (1 - d.τ u * C) ^ 2) * ⟪p, d.κ⟫) + (d.A * C * -⟪p, u⟫ / (1 - d.τ u * C) - s * -d.τ u * S / 2 / (1 - d.τ u * C) ^ 2) ^ 2 * ‖d.κ‖ ^ 2) ≤ …
    generalize 1 - d.τ u * C = J' at this ⊢
    --> J' : ℝ
    --> ⊢ … + χ u ^ 2 * (‖p‖ ^ 2 - 2 * ((d.A * C * -⟪p, u⟫ / J' - s * -d.τ u * S / 2 / J' ^ 2) * ⟪p, d.κ⟫) + (d.A * C * -⟪p, u⟫ / J' - s * -d.τ u * S / 2 / J' ^ 2) ^ 2 * ‖d.κ‖ ^ 2) ≤ …
    unfold Df.τ at this ⊢
    --> ⊢ χ u ^ 2 * (‖p‖ ^ 2 - 2 * ((d.A * C * ⟪p, u⟫ / J - s * (d.A * ⟪d.κ, u⟫) * S / 2 / J ^ 2) * ⟪p, d.κ⟫) + (d.A * C * ⟪p, u⟫ / J - s * (d.A * ⟪d.κ, u⟫) * S / 2 / J ^ 2) ^ 2 * ‖d.κ‖ ^ 2) + χ u ^ 2 * (‖p‖ ^ 2 - 2 * ((d.A * C * -⟪p, u⟫ / J' - s * -(d.A * ⟪d.κ, u⟫) * S / 2 / J' ^ 2) * ⟪p, d.κ⟫) + (d.A * C * -⟪p, u⟫ / J' - s * -(d.A * ⟪d.κ, u⟫) * S / 2 / J' ^ 2) ^ 2 * ‖d.κ‖ ^ 2) ≤ …
    linear_combination χ u ^ 2 * this
  have i {g : Space → ℝ} (c : ℝ) (hg : Continuous g) := (hχ.int hg).const_mul c
  --> i : ∀ {g : Space → ℝ} (c : ℝ), Continuous g → Integrable (fun x => c * (χ x ^ 2 * g x)) volume
  have i1 := hχ.int (g := fun u => ‖d.G u y s p‖^2) (by fun_prop)
  --> i1 : Integrable (fun x => χ x ^ 2 * ‖d.G x y s p‖ ^ 2) volume
  have i2 := hχ.int (g := fun u => ‖d.G (-u) y s p‖^2) (by fun_prop)
  --> i2 : Integrable (fun x => χ x ^ 2 * ‖d.G (-x) y s p‖ ^ 2) volume
  have := integral_mono (i1.fun_add i2) (((i _ (by fun_prop)).fun_add (i _ (by fun_prop))).fun_add (i _ (by fun_prop))) pt
  --> this : ∫ (x : Space), χ x ^ 2 * ‖d.G x y s p‖ ^ 2 + χ x ^ 2 * ‖d.G (-x) y s p‖ ^ 2 ≤ ∫ (x : Space), 2 * ‖p‖ ^ 2 * (χ x ^ 2 * 1) + 2 * d.A ^ 2 * ‖d.κ‖ ^ 2 * (cX δ * C ^ 2 + cZ δ * e * S ^ 2) * (χ x ^ 2 * ⟪p, x⟫ ^ 2) + 2 * d.A ^ 2 * (C ^ 2 * ‖p‖ ^ 2 + ‖d.κ‖ ^ 2 * s ^ 2 * (cZ δ / (16 * e) * C ^ 2 + cY δ / 4 * S ^ 2)) * (χ x ^ 2 * ⟪d.κ, x⟫ ^ 2)
  rw [integral_add i1 i2, integral_add ((i _ (by fun_prop)).fun_add (i _ (by fun_prop))) (i _ (by fun_prop)), integral_add (i _ (by fun_prop)) (i _ (by fun_prop)),
    ← integral_neg_eq_self (fun u => χ u ^ 2 * ‖d.G (-u) y s p‖^2)] at this
  --> this : (∫ (a : Space), χ a ^ 2 * ‖d.G a y s p‖ ^ 2) + ∫ (x : Space), χ (-x) ^ 2 * ‖d.G (- -x) y s p‖ ^ 2 ∂volume ≤ ((∫ (a : Space), 2 * ‖p‖ ^ 2 * (χ a ^ 2 * 1)) + ∫ (a : Space), … * (χ a ^ 2 * ⟪p, a⟫ ^ 2)) + ∫ (a : Space), … * (χ a ^ 2 * ⟪d.κ, a⟫ ^ 2)
  simp only [integral_const_mul, hχ.iso, mul_one, hχ.n, neg_neg, fun u => hχ.r (-u) u (norm_neg u)] at this
  --> this : … + ∫ (a : Space), χ a ^ 2 * ‖d.G a y s p‖ ^ 2 ∂volume ≤ 2 * ‖p‖ ^ 2 + … * (b ^ 2 / 21 * ‖p‖ ^ 2) + … * (b ^ 2 / 21 * ‖d.κ‖ ^ 2)
  rw [hC, hS]; grw [← hk, ← hk]
  --> ⊢ … ≤ ‖p‖ ^ 2 + b ^ 2 / 21 * d.A ^ 2 * ‖d.κ‖ ^ 2 * (‖p‖ ^ 2 * ((1 + cX δ) * C ^ 2 + cZ δ * e * S ^ 2) + s ^ 2 * ‖d.κ‖ ^ 2 * (cZ δ / (16 * e) * C ^ 2 + cY δ / 4 * S ^ 2))
  linear_combination this / 2
theorem kin_avg (hχ : Bump b χ) (hδ : δ ≤ 1/2) (hb : ∀ u, ‖u‖ ≤ b → |d.τ u| ≤ δ) (hk : ‖d.κ‖ ≤ k) (he : 0 < e) (he' : 0 < e')
    {k1 k2 : ℝ} (h1 : 0 ≤ k1) (h2 : 0 ≤ k2) (y s p) :
    let k3 := k2 * (1+e') * d.A^2
    let m := (k1 + k3) * (b^2/21 * d.A^2 * k^2)
    ∫ u, χ u ^ 2 * (k1 * ‖d.G u y s p‖^2 + k2 * ‖d.D u y s p‖^2) ≤
      (k1 + max (m * (1 + cX δ)) (m * cZ δ * e + k3)) * ‖p‖^2 +
      k^2 * max (m * cZ δ / (16*e) + k2 * (1+1/e') * d.A^2 / 4 / (1-δ)^2) (m * cY δ / 4) * s^2 := by
  intro k3 m
  --> k3 m : ℝ
  --> ⊢ ∫ (u : Space), χ u ^ 2 * (k1 * ‖d.G u y s p‖ ^ 2 + k2 * ‖d.D u y s p‖ ^ 2) ≤ (k1 + max (m * (1 + cX δ)) (m * cZ δ * e + k3)) * ‖p‖ ^ 2 + k ^ 2 * max (m * cZ δ / (16 * e) + k2 * (1 + 1 / e') * d.A ^ 2 / 4 / (1 - δ) ^ 2) (m * cY δ / 4) * s ^ 2
  obtain ⟨x0, z0, y0⟩ := c_nn ((abs_nonneg _).trans (hb 0 (by simp [hχ.pos.le]))) hδ
  --> x0 : 0 ≤ cX δ;  z0 : 0 ≤ cZ δ;  y0 : 0 ≤ cY δ
  have pt (u) : χ u ^ 2 * (k1 * ‖d.G u y s p‖^2 + k2 * ‖d.D u y s p‖^2) ≤ (k1 + k3 * sin (d.θ y)^2) * (χ u ^ 2 * ‖d.G u y s p‖^2) +
      χ u ^ 2 * (k2 * (1+1/e') * ((s * d.A * cos (d.θ y) / 2)^2 / (1-δ)^2 * k^2)) := by
    by_cases z : χ u = 0
    --> z : χ u = 0
    · simp [z]
    --> z : ¬χ u = 0
    have t := hb u (hχ.z u z)
    --> t : |d.τ u| ≤ δ
    have j : 1 - δ ≤ d.J u y := le_max_of_le_left (by linarith [(abs_le.1 (acos (d.τ u) (d.θ y))).1])
    have : 0 < 1 - δ := by linarith
    have : ‖d.D u y s p‖^2 ≤ (1+e') * (d.f y ^ 2 * ‖d.G u y s p‖^2) + (1+1/e') * ((s * d.A * cos (d.θ y) / 2)^2 / (1-δ)^2 * k^2) := by
      refine (pow_le_pow_left₀ (norm_nonneg _) (norm_add_le _ _) 2).trans ((young2 he' _ _).trans ?_)
      --> ⊢ (1 + e') * ‖d.f y • d.G u y s p‖ ^ 2 + (1 + 1 / e') * ‖(s * d.A * cos (d.θ y) / 2 / d.J u y) • d.κ‖ ^ 2 ≤ …
      rw [norm_smul, norm_smul, mul_pow, mul_pow, norm_eq_abs, norm_eq_abs, sq_abs, sq_abs, div_pow]; /-> ⊢ … + (1 + 1 / e') * ((s * d.A * cos (d.θ y) / 2) ^ 2 / d.J u y ^ 2 * ‖d.κ‖ ^ 2) ≤ (1 + e') * (d.f y ^ 2 * ‖d.G u y s p‖ ^ 2) + … -/ gcongr
    simp only [k3, Df.f] at this ⊢
    --> this : ‖d.D u y s p‖ ^ 2 ≤ (1 + e') * ((d.A * sin (d.θ y)) ^ 2 * ‖d.G u y s p‖ ^ 2) + …
    --> ⊢ … ≤ (k1 + k2 * (1 + e') * d.A ^ 2 * sin (d.θ y) ^ 2) * (χ u ^ 2 * ‖d.G u y s p‖ ^ 2) + …
    linear_combination χ u ^ 2 * k2 * this
  have i1 := hχ.int (g := fun u => ‖d.G u y s p‖^2) (by fun_prop)
  --> i1 : Integrable (fun x => χ x ^ 2 * ‖d.G x y s p‖ ^ 2) volume
  refine (integral_mono (hχ.int (by fun_prop)) ((i1.const_mul _).fun_add (hχ.int continuous_const)) pt).trans ?_
  --> ⊢ ∫ (x : Space), (k1 + k3 * sin (d.θ y) ^ 2) * (χ x ^ 2 * ‖d.G x y s p‖ ^ 2) + χ x ^ 2 * (k2 * (1 + 1 / e') * ((s * d.A * cos (d.θ y) / 2) ^ 2 / (1 - δ) ^ 2 * k ^ 2)) ≤ …
  rw [integral_add (i1.const_mul _) (hχ.int continuous_const), integral_const_mul, integral_mul_const, hχ.n]
  --> ⊢ ((k1 + k3 * sin (d.θ y) ^ 2) * ∫ (a : Space), χ a ^ 2 * ‖d.G a y s p‖ ^ 2) + 1 * … ≤ …
  have k30 : 0 ≤ k3 := by positivity
  have mix (a b : ℝ) : a * cos (d.θ y)^2 + b * sin (d.θ y)^2 ≤ max a b := by
    linear_combination cos (d.θ y)^2 * le_max_left a b + sin (d.θ y)^2 * le_max_right a b + max a b * sin_sq_add_cos_sq (d.θ y)
  have st {I P Q : ℝ} (h : I ≤ P + Q) (q : 0 ≤ Q) : (k1 + k3 * sin (d.θ y)^2) * I ≤ (k1 + k3 * sin (d.θ y)^2) * P + (k1 + k3) * Q := by
    linear_combination (k1 + k3 * sin (d.θ y)^2) * h + k3 * Q * sin_sq_le_one (d.θ y)
  grw [st (G_avg d hχ hδ hb hk he y s p) (by positivity), ← mix, ← mix]
  --> ⊢ (k1 + k3 * sin (d.θ y) ^ 2) * ‖p‖ ^ 2 + (k1 + k3) * (b ^ 2 / 21 * d.A ^ 2 * k ^ 2 * (‖p‖ ^ 2 * ((1 + cX δ) * cos (d.θ y) ^ 2 + cZ δ * e * sin (d.θ y) ^ 2) + s ^ 2 * k ^ 2 * (cZ δ / (16 * e) * cos (d.θ y) ^ 2 + cY δ / 4 * sin (d.θ y) ^ 2))) + … ≤ (k1 + (m * (1 + cX δ) * cos (d.θ y) ^ 2 + (m * cZ δ * e + k3) * sin (d.θ y) ^ 2)) * ‖p‖ ^ 2 + k ^ 2 * (… * cos (d.θ y) ^ 2 + m * cY δ / 4 * sin (d.θ y) ^ 2) * s ^ 2
  simp only [m]; apply le_of_eq; /-> ⊢ … = (k1 + ((k1 + k3) * (b ^ 2 / 21 * d.A ^ 2 * k ^ 2) * (1 + cX δ) * cos (d.θ y) ^ 2 + ((k1 + k3) * (b ^ 2 / 21 * d.A ^ 2 * k ^ 2) * cZ δ * e + k3) * sin (d.θ y) ^ 2)) * ‖p‖ ^ 2 + k ^ 2 * (((k1 + k3) * (b ^ 2 / 21 * d.A ^ 2 * k ^ 2) * cZ δ / (16 * e) + …) * cos (d.θ y) ^ 2 + (k1 + k3) * (b ^ 2 / 21 * d.A ^ 2 * k ^ 2) * cY δ / 4 * sin (d.θ y) ^ 2) * s ^ 2 -/ ring
end Z
end
end

-- Module Full
section
noncomputable section
namespace Z
open QM Real Set Filter Topology
instance haar17 : (volume : Measure (Config 17)).IsAddHaarMeasure := Measure.pi.isAddHaarMeasure _
instance haar18 : (volume : Measure (Space × Config 17)).IsAddHaarMeasure := haarP
instance haar19 : (volume : Measure (Space × Space × Config 17)).IsAddHaarMeasure := haarP
def aa : ℝ := 29149/54668
def cμ : ℝ := 1/51038 + 1/58298
def cM : ℝ := 1/109300
def ms (i : Fin 17) : ℝ := if i = Fin.last 16 then 5496.92154 else 1
def qq (i : Fin 17) : ℝ := if i = Fin.last 16 then 1 else -1
def U (y : Config 17) (n o : Space) : ℝ :=
  ∑ i, (∑ j ∈ Finset.Iio i, qq i * qq j / ‖y i - y j‖ + qq i * 7 / ‖y i - n‖ + qq i * 8 / ‖y i - o‖) + 56 / ‖n - o‖
def up (i : Fin 17) : Fin 19 := i.castSucc.castSucc
theorem up_inj : Function.Injective up := by decide
theorem sum19 (f : Fin 19 → ℝ) : ∑ i, f i = ∑ i, f (up i) + f 17 + f 18 := by
  rw [Fin.sum_univ_castSucc, Fin.sum_univ_castSucc]; /-> ⊢ ∑ i, f i.castSucc.castSucc + f (Fin.last 17).castSucc + f (Fin.last 18) = ∑ i, f (up i) + f 17 + f 18 -/ rfl
theorem pot_eq (x : Config 19) : particles.potential x = U (fun i => x (up i)) (x 17) (x 18) := by
  obtain ⟨q, e, h1, h2, h3⟩ : ∃ q : Fin 19 → ℝ, particles.potential x = ∑ i, (∑ j ∈ Finset.Iio i, q i * q j / ‖x i - x j‖ + 0) + 0 ∧
    (∀ i, q (up i) = qq i) ∧ q 17 = 7 ∧ q 18 = 8 := ⟨_, rfl, fun i => by fin_cases i <;> rfl, rfl, rfl⟩
  have a : ∀ i, up i < 17 ∧ up i < 18 ∧ ¬ 17 < up i ∧ ¬ 18 < up i := by decide
  have b (i j) : up i < up j ↔ i < j := Iff.rfl
  simp only [e, U, ← Finset.filter_gt_eq_Iio, Finset.sum_filter, sum19, h1, h2, h3, a, b, if_true, if_false, add_zero, Finset.sum_add_distrib, Finset.sum_const_zero,
    Fin.reduceLT, norm_sub_rev (x 17) (x (up _)), norm_sub_rev (x 18), mul_comm (7:ℝ) (qq _), mul_comm (8:ℝ)]
  --> ⊢ (∑ x_1, ∑ x_2, if x_2 < x_1 then qq x_1 * qq x_2 / ‖x (up x_1) - x (up x_2)‖ else 0) + ∑ x_1, qq x_1 * 7 / ‖x (up x_1) - x 17‖ + ∑ x_1, qq x_1 * 8 / ‖x (up x_1) - x 18‖ + (0 + 7 * 8 / ‖x 17 - x 18‖) = (∑ x_1, ∑ a, if a < x_1 then qq x_1 * qq a / ‖x (up x_1) - x (up a)‖ else 0) + ∑ x_1, qq x_1 * 7 / ‖x (up x_1) - x 17‖ + ∑ x_1, qq x_1 * 8 / ‖x (up x_1) - x 18‖ + 56 / ‖x 17 - x 18‖
  ring
theorem mass_up (i) : particles.mass (up i) = ms i := by fin_cases i <;> rfl
theorem ms_pos (i) : 0 < ms i := by unfold ms; /-> ⊢ 0 < if i = Fin.last 16 then 5496.92154 else 1 -/ split_ifs <;> norm_num
theorem reg : Regular particles := by
  refine Mild.regular ?_ (fun i => by fin_cases i <;> simp [particles, moving] <;> norm_num) (sector_labels _ _)
  --> ⊢ Mild particles.potential
  simp only [particles, moving, List.map_nil, List.sum_nil]; /-> ⊢ Mild fun x => ∑ x_1, (∑ j < x_1, ![-1, -1, -1, -1, -1, -1, -1, -1, -1, -1, -1, -1, -1, -1, -1, -1, 1, 7, 8] x_1 * ![-1, -1, -1, -1, -1, -1, -1, -1, -1, -1, -1, -1, -1, -1, -1, -1, 1, 7, 8] j / ‖x x_1 - x j‖ + 0) + nuclearRepulsion [] -/ fun_prop
def lab : Fin 19 → ℕ := ![0, 0, 0, 0, 0, 0, 0, 0, 1, 1, 1, 1, 1, 1, 1, 1, 2, 3, 4]
theorem allowed (ψ) : particles.Allowed ψ ↔ ∀ i j : Fin 16, i ≠ j → (i.val < 8 ↔ j.val < 8) → ∀ x : Config 19, ψ (x ∘ Equiv.swap (up i.castSucc) (up j.castSucc)) = -ψ x := by
  have a : ∀ i j : Fin 16, (i.val < 8 ↔ j.val < 8) ↔ lab (up i.castSucc) = lab (up j.castSucc) := by decide
  have b : ∀ i j, i ≠ j → lab i = lab j → ∃ k : Fin 16, i = up k.castSucc := by decide
  refine ⟨fun h i j n s x => h _ _ (up_inj.ne (by simpa)) ((a i j).1 s) x, fun h i j n s x => ?_⟩
  --> h : ∀ (i j : Fin 16), i ≠ j → (↑i < 8 ↔ ↑j < 8) → ∀ (x : Config 19), ψ (x ∘ ⇑(Equiv.swap (up i.castSucc) (up j.castSucc))) = -ψ x
  --> i j : Fin 19;  n : i ≠ j
  --> s : ![0, 0, 0, 0, 0, 0, 0, 0, 1, 1, 1, 1, 1, 1, 1, 1, 2, 3, 4] i = ![0, 0, 0, 0, 0, 0, 0, 0, 1, 1, 1, 1, 1, 1, 1, 1, 2, 3, 4] j
  --> x : Fin 19 → Space
  --> ⊢ ψ (x ∘ ⇑(Equiv.swap i j)) = if ![0, 0, 0, 0, 0, 0, 0, 0, 1, 1, 1, 1, 1, 1, 1, 1, 2, 3, 4] i ∈ [] then ψ x else -ψ x
  obtain ⟨k, rfl⟩ := b i j n s
  --> k : Fin 16;  n : up k.castSucc ≠ j;  s : … (up k.castSucc) = …
  --> ⊢ ψ (x ∘ ⇑(Equiv.swap (up k.castSucc) j)) = if … (up k.castSucc) ∈ [] then ψ x else -ψ x
  obtain ⟨l, rfl⟩ := b j _ n.symm s.symm
  --> l : Fin 16;  n : up k.castSucc ≠ up l.castSucc;  s : … = … (up l.castSucc)
  --> ⊢ ψ (x ∘ ⇑(Equiv.swap (up k.castSucc) (up l.castSucc))) = …
  exact h k l (by rintro rfl; exact n rfl) ((a k l).2 s) x
def den (n o : Space) (E : ℝ) (Ψ : Space × Config 17 → ℝ) (q : Space × Config 17) : ℝ :=
  ∑ k, (∑ i, pd (0, unitOf i k) Ψ q ^ 2 / (2 * ms i) + cM * pd (0, fun _ => unit k) Ψ q ^ 2 + cμ * pd (unit k, 0) Ψ q ^ 2) +
    (U q.2 (n + aa • q.1) (o + (aa - 1) • q.1) - E) * Ψ q ^ 2
theorem den_int (n o E) {Ψ} (h : Trial Ψ) : Integrable (den n o E Ψ) := by
  have a (c : ℝ) {A : Space × Config 17 → Space} (h : Onto A) : Weight fun q => c / ‖A q‖ := (Weight.inv_norm h).const_mul c
  have b (i) (n : Space) (t : ℝ) : Onto fun q : Space × Config 17 => q.2 i - (n + t • q.1) :=
    ⟨(ContinuousLinearMap.proj i).comp (.snd ℝ Space (Config 17)) - t • .fst ℝ _ _, -n, .inr fun y => ⟨(0, fun _ => y), by simp⟩, fun q => by simp; /-> i : Fin 17;  t : ℝ;  q : Space × Config 17  ⊢ q.2 i - (n + t • q.1) = q.2 i - t • q.1 + -n -/ abel⟩
  have w : Weight fun q : Space × Config 17 => U q.2 (n + aa • q.1) (o + (aa - 1) • q.1) := by
    refine .add (.sum _ fun i _ => .add (.add ?_ (a _ (b _ _ _))) (a _ (b _ _ _))) (a _ ⟨.fst ℝ _ _, n - o, .inr Prod.fst_surjective, fun q => by simp; /-> q : Space × Config 17  ⊢ n + aa • q.1 - (o + (aa - 1) • q.1) = q.1 + (n - o) -/ module⟩)
    --> i : Fin 17;  x✝ : i ∈ Finset.univ  ⊢ Weight fun q => ∑ j < i, qq i * qq j / ‖q.2 i - q.2 j‖
    exact Weight.comp (f := fun y : Config 17 => ∑ j ∈ Finset.Iio i, qq i * qq j / ‖y i - y j‖) (by fun_prop) Onto.snd
  exact Integrable.fun_add (by fun_prop) ((w.sub (.const E)).mul_rapid (by fun_prop)).integrable
def cm (x : Config 19) : Space := (1-aa) • x 17 + aa • x 18
def L0 : Config 19 →ₗ[ℝ] Space × Space × Config 17 where
  toFun x := (cm x, x 17 - x 18, fun i => x (up i) - cm x)
  map_add' x y := by refine Prod.ext ?_ (Prod.ext ?_ (funext fun i => ?_)) <;> simp [cm] <;> module
  map_smul' x y := by refine Prod.ext ?_ (Prod.ext ?_ (funext fun i => ?_)) <;> simp [cm] <;> module
theorem L_ex : ∃ L : Config 19 ≃L[ℝ] Space × Space × Config 17, ∀ x, L x = (cm x, x 17 - x 18, fun i => x (up i) - cm x) := by
  refine ⟨(L0.linearEquivOfInjective ?_ (by simp [Module.finrank_pi_fintype])).toContinuousLinearEquiv, fun _ => rfl⟩
  --> ⊢ Function.Injective ⇑L0
  rw [injective_iff_map_eq_zero]; intro x h
  --> x : Config 19;  h : L0 x = 0  ⊢ x = 0
  have a : cm x = 0 := congrArg (·.1) h
  have b : x 17 = x 18 := sub_eq_zero.1 (congrArg (·.2.1) h)
  have c (i) : x (up i) = cm x := sub_eq_zero.1 (congrArg (·.2.2 i) h)
  have d : x 18 = 0 := by simpa [cm, b, ← add_smul] using a
  funext i
  --> i : Fin 19  ⊢ x i = 0 i
  rcases (by decide : ∀ i, i = 17 ∨ i = 18 ∨ ∃ j, i = up j) i with rfl | rfl | ⟨j, rfl⟩ <;> simp [a, b, c, d]
theorem full (n o) {Ψ : Space × Config 17 → ℝ} (h : C1 Ψ)
    (P : ∀ i j : Fin 16, i ≠ j → (i.val < 8 ↔ j.val < 8) → ∀ u (x : Config 17), Ψ (u, x ∘ Equiv.swap i.castSucc j.castSucc) = -Ψ (u, x)) :
    0 ≤ ∫ q, den n o (particles.groundEnergy - 1e-6) Ψ q := by
  obtain ⟨L, hL⟩ := L_ex
  --> L : Config 19 ≃L[ℝ] Space × Space × Config 17
  --> hL : ∀ (x : Config 19), L x = (cm x, x 17 - x 18, fun i => x (up i) - cm x)
  obtain ⟨χ, hχ⟩ := bump (b := 10000) (by norm_num)
  --> χ : Space → ℝ;  hχ : Bump 10000 χ
  obtain ⟨a, ha⟩ : ∃ a : Space × Space × Config 17, a = (0, o - n, fun _ => (1-aa) • n + aa • o) := ⟨_, rfl⟩
  --> a : Space × Space × Config 17;  ha : a = (0, o - n, fun x => (1 - aa) • n + aa • o)
  obtain ⟨c, c0, hc⟩ := lin_int L a
  --> c : ℝ;  c0 : c > 0
  --> hc : ∀ (g : Space × Space × Config 17 → ℝ), ∫ (x : Config 19), g (L x + a) = c * ∫ (y : Space × Space × Config 17), g y
  let F (p : Space × Space × Config 17) := χ p.1 * Ψ p.2
  have tχ := hχ.c.trial
  --> tχ : Trial χ
  have tΨ := h.trial
  --> tΨ : Trial Ψ
  have F1 : C1 F := ⟨(hχ.c.d.comp contDiff_fst).mul (h.d.comp contDiff_snd), .of_support_subset_isCompact (IsCompact.prod hχ.c.c h.c)
    fun p hp => ⟨subset_tsupport _ (left_ne_zero_of_mul hp), subset_tsupport _ (right_ne_zero_of_mul hp)⟩⟩
  have Fd (v p) : pd v F p = pd v.1 χ p.1 * Ψ p.2 + χ p.1 * pd v.2 Ψ p.2 :=
    (pd_of_line (F1.df p) ((pd_line hχ.c.df p.1 v.1).fun_mul (pd_line h.df p.2 v.2))).trans (by simp)
  have ne : ∀ i, up i ≠ 17 ∧ up i ≠ 18 ∧ 17 ≠ up i ∧ 18 ≠ up i := by decide
  obtain ⟨f, hf⟩ : ∃ f, f = fun x => F (L x + a) := ⟨_, rfl⟩
  have tf : Trial f := hf ▸ (F1.aff L a).trial
  have al : particles.Allowed f := (allowed f).2 fun i j ij s x => by
    --> i j : Fin 16;  ij : i ≠ j;  s : ↑i < 8 ↔ ↑j < 8;  x : Config 19
    --> ⊢ f (x ∘ ⇑(Equiv.swap (up i.castSucc) (up j.castSucc))) = -f x
    simp only [hf, F, hL, ha, Prod.mk_add_mk, ← mul_neg, ← P i j ij s, cm, Function.comp, up_inj.swap_apply,
      Equiv.swap_apply_of_ne_of_ne (ne _).2.2.1 (ne _).2.2.1, Equiv.swap_apply_of_ne_of_ne (ne _).2.2.2 (ne _).2.2.2]
    --> ⊢ χ ((1 - aa) • x 17 + aa • x 18 + 0) * Ψ (x 17 - x 18 + (o - n), (fun i_1 => x (up ((Equiv.swap i.castSucc j.castSucc) i_1)) - ((1 - aa) • x 17 + aa • x 18)) + fun x => (1 - aa) • n + aa • o) = χ ((1 - aa) • x 17 + aa • x 18 + 0) * Ψ (x 17 - x 18 + (o - n), ((fun i => x (up i) - ((1 - aa) • x 17 + aa • x 18)) + fun x => (1 - aa) • n + aa • o) ∘ ⇑(Equiv.swap i.castSucc j.castSucc))
    rfl
  have w := reg.weight
  --> w : Weight particles.potential
  have v := reg.atLeast.admits w ((smoothable_labels _ _).admits tf al)
  --> v : particles.groundEnergy * ∫ (x : Config 19), f x ^ 2 ≤ particles.energy f
  generalize particles.groundEnergy = E at v ⊢
  --> E : ℝ;  v : E * ∫ (x : Config 19), f x ^ 2 ≤ particles.energy f
  --> ⊢ 0 ≤ ∫ (q : Space × Config 17), den n o (E - 1e-6) Ψ q
  let H (p : Space × Space × Config 17) := χ p.1 ^ 2 * den n o (E - 1e-6) Ψ p.2 + (gradSq χ p.1 - 1e-6 * χ p.1 ^ 2) * Ψ p.2 ^ 2
  have i1 := (show Integrable fun x => χ x ^ 2 by fun_prop).mul_prod (den_int n o (E - 1e-6) tΨ)
  --> i1 : Integrable (fun z => χ z.1 ^ 2 * den n o (E - 1e-6) Ψ z.2) (volume.prod volume)
  have i2 := (show Integrable fun x => gradSq χ x - 1e-6 * χ x ^ 2 by fun_prop).mul_prod (show Integrable fun q => Ψ q ^ 2 by fun_prop)
  --> i2 : Integrable (fun z => (gradSq χ z.1 - 1e-6 * χ z.1 ^ 2) * Ψ z.2 ^ 2) (volume.prod volume)
  have pt (x) : kinetic particles.mass f x + particles.potential x * f x ^ 2 - E * f x ^ 2 ≤ H (L x + a) := by
    have eU : particles.potential x = U (L x + a).2.2 (n + aa • (L x + a).2.1) (o + (aa-1) • (L x + a).2.1) := by
      simp only [pot_eq, U, hL, ha, Prod.mk_add_mk, Pi.add_apply, cm]
      refine congrArg₂ _ (Finset.sum_congr rfl fun i _ => congrArg₂ _ (congrArg₂ _ (Finset.sum_congr rfl fun j _ => ?_) ?_) ?_) ?_ <;>
        congr 2 <;> module
    have l1 (i k) : L (unitOf (up i) k) = (0, 0, unitOf i k) := by
      simp [hL, cm, unitOf, ne, funext_iff, Pi.single_apply, up_inj.eq_iff]
    have l2 (k) : L (unitOf 17 k) = ((1-aa) • unit k, (1:ℝ) • (unit k, 0) + (-(1-aa)) • (0, fun _ => unit k)) := by
      simp [hL, cm, unitOf, ne, funext_iff, -neg_sub]
    --> l2 : ∀ (k : Fin 3), L (unitOf 17 k) = ((1 - aa) • QM.unit k, 1 • (QM.unit k, 0) + -(1 - aa) • (0, fun x => QM.unit k))
    have l3 (k) : L (unitOf 18 k) = (aa • unit k, (-1:ℝ) • (unit k, 0) + (-aa) • (0, fun _ => unit k)) := by
      simp [hL, cm, unitOf, ne, funext_iff]
    --> l3 : ∀ (k : Fin 3), L (unitOf 18 k) = (aa • QM.unit k, -1 • (QM.unit k, 0) + -aa • (0, fun x => QM.unit k))
    have key (X P u : ℝ) : ((1-aa)*(X-P)+u)^2/(2*25519) + (aa*(X-P)-u)^2/(2*29149) ≤ X^2 + cM * P^2 + cμ * u^2 := by
      unfold aa cM cμ; /-> ⊢ ((1 - 29149 / 54668) * (X - P) + u) ^ 2 / (2 * 25519) + (29149 / 54668 * (X - P) - u) ^ 2 / (2 * 29149) ≤ X ^ 2 + 1 / 109300 * P ^ 2 + (1 / 51038 + 1 / 58298) * u ^ 2 -/ nlinarith [sq_nonneg (X + P/10000), sq_nonneg X, sq_nonneg P]
    rw [kinetic_eq, sum19, eU, show particles.mass 17 = 25519 from rfl, show particles.mass 18 = 29149 from rfl]
    --> ⊢ ∑ i, gradSqOf (up i) f x / (2 * particles.mass (up i)) + gradSqOf 17 f x / (2 * 25519) + gradSqOf 18 f x / (2 * 29149) + U (L x + a).2.2 (n + aa • (L x + a).2.1) (o + (aa - 1) • (L x + a).2.1) * f x ^ 2 - E * f x ^ 2 ≤ H (L x + a)
    simp only [gradSqOf, hf, pd_affine, l1, l2, l3, Fd, mass_up, pd_z, pd_ad, pd_sm, zero_mul, zero_add]
    generalize L x + a = p
    --> p : Space × Space × Config 17  ⊢ (long)
    have K (k) := key (pd (unit k) χ p.1 * Ψ p.2) (χ p.1 * pd (0, fun _ => unit k) Ψ p.2) (χ p.1 * pd (unit k, 0) Ψ p.2)
    simp only [H, F, den, gradSq, Fin.sum_univ_three, add_div, Finset.sum_add_distrib, mul_pow, mul_div_assoc, ← Finset.mul_sum]
    linear_combination K 0 + K 1 + K 2
  have : 0 ≤ ∫ x, H (L x + a) := by
    by_cases i : Integrable fun x => H (L x + a)
    --> i : Integrable (fun x => H (L x + a)) volume
    · refine le_trans ?_ (integral_mono (by fun_prop) i pt)
      --> ⊢ 0 ≤ ∫ (x : Config 19), kinetic particles.mass f x + particles.potential x * f x ^ 2 - E * f x ^ 2
      rw [integral_sub (by fun_prop) (by fun_prop), integral_const_mul]; /-> ⊢ 0 ≤ (∫ (a : Config 19), kinetic particles.mass f a + particles.potential a * f a ^ 2) - E * ∫ (a : Config 19), f a ^ 2 -/ exact sub_nonneg.2 v
    --> i : ¬Integrable (fun x => H (L x + a)) volume
    · rw [integral_undef i]
  rw [hc] at this
  --> this : 0 ≤ c * ∫ (y : Space × Space × Config 17), H y
  have := (nonneg_of_mul_nonneg_right this c0).trans_eq (integral_add i1 i2)
  --> this : 0 ≤ (∫ (a : Space × Space × Config 17), χ a.1 ^ 2 * den n o (E - 1e-6) Ψ a.2) + ∫ (a : Space × Space × Config 17), (gradSq χ a.1 - 1e-6 * χ a.1 ^ 2) * Ψ a.2 ^ 2
  rw [Measure.volume_eq_prod Space (Space × Config 17), integral_prod_mul (fun x => χ x ^ 2), integral_prod_mul (fun x => gradSq χ x - 1e-6 * χ x ^ 2) (fun q => Ψ q ^ 2),
    integral_sub (by fun_prop) (by fun_prop), integral_const_mul, hχ.n, hχ.k] at this
  --> this : 0 ≤ (1 * ∫ (y : Space × Config 17), den n o (E - 1e-6) Ψ y) + (114 / 7 / 10000 ^ 2 - 1e-6 * 1) * ∫ (y : Space × Config 17), Ψ y ^ 2 ∂volume
  linarith [show 0 ≤ ∫ q, Ψ q ^ 2 by positivity]
end Z
end
end

-- Module Def0
section
noncomputable section
namespace Z
open QM Real Set Filter Topology Function
open scoped RealInnerProductSpace
variable {b : ℝ} {χ η : Space → ℝ} {ψ : Config 17 → ℝ} {φ : Config 16 → ℝ} (d : Df)
@[fun_prop] theorem gr_c (h : ContDiff ℝ 1 ψ) (i) : Continuous (gr ψ i) :=
  (PiLp.continuous_toLp _ _).comp (continuous_pi fun _ => (h.continuous_fderiv (by simp)).clm_apply continuous_const)
theorem gr_0 {y} (h : ∀ v, pd v ψ y = 0) (i) : gr ψ i y = 0 := by ext k; /-> k : Fin 3  ⊢ (gr ψ i y).ofLp k = WithLp.ofLp 0 k -/ simp [gr, h]
def GG (ψ : Config 17 → ℝ) (u : Space) (a c : ℝ) (i : Fin 17) (k : Fin 3) (y : Config 17) : ℝ :=
  a * d.G u (y i) (ψ y) (gr ψ i y) k + c * d.D u (y i) (ψ y) (gr ψ i y) k
theorem GG_c (h : C1 ψ) (u a c i k) : Continuous (GG d ψ u a c i k) := by
  have := h.d; have := h.d.continuous; unfold GG; /-> this✝ : ContDiff ℝ 1 ψ;  this : Continuous ψ  ⊢ Continuous fun y => a * (d.G u (y i) (ψ y) (gr ψ i y)).ofLp k + c * (d.D u (y i) (ψ y) (gr ψ i y)).ofLp k -/ fun_prop
theorem GG_i (h : C1 ψ) (u a c i k) {g} (hg : Continuous g) : Integrable fun y => g y * GG d ψ u a c i k y :=
  intc h (hg.mul (GG_c d h _ _ _ _ _)) fun y z p => by simp [GG, z, gr_0 p, d.G_0, d.D_0]
theorem zs {f : Config 17 → ℝ} (h : Integrable f) (i) (z : ∀ x, ∫ y, f (update x i y) = 0) : Has f 0 :=
  ⟨h, by rw [← ((Slice.one i).fubini h).2]; /-> ⊢ ∫ (x : Config 17), ∫ (y : Space), f ((Slice.one i).put x y) ∂(Slice.one i).rest = 0 -/ simp [z]⟩
theorem z1 (h : C1 ψ) {u} (t : |d.τ u| ≤ 1/2) (a c i k) : Has (fun y => ψ y * GG d ψ u a c i k y) 0 := by
  refine zs (GG_i d h _ _ _ _ _ h.d.continuous) i fun x => ?_
  --> x : Fin 17 → Space  ⊢ ∫ (y : Space), ψ (update x i y) * GG d ψ u a c i k (update x i y) = 0
  have s : C1 fun y => ψ (update x i y) := ⟨h.d.comp (contDiff_update _ _ _), h.c.comp_isClosedEmbedding (isClosedEmbedding_update x i)⟩
  have e (y) : g1 (fun y => ψ (update x i y)) y = gr ψ i (update x i y) := by
    ext k
    --> ⊢ (g1 (fun y => ψ (update x i y)) y).ofLp k = (gr ψ i (update x i y)).ofLp k
    refine pd_of_line (s.df y) ((pd_line h.df (update x i y) (unitOf i k)).congr_of_eventuallyEq (.of_forall fun t => congrArg ψ ?_))
    --> t : ℝ  ⊢ update x i (y + t • QM.unit k) = update x i y + t • unitOf i k
    funext j; /-> j : Fin 17  ⊢ update x i (y + t • QM.unit k) j = (update x i y + t • unitOf i k) j -/ by_cases j = i <;> simp [*, unitOf]
  simpa only [GG, update_self, e] using d.skew s t k a c
def pr (φ : Config 16 → ℝ) (η : Space → ℝ) (y : Config 17) : ℝ := φ (Fin.init y) * η (y (Fin.last 16))
theorem pr_1 (hφ : C1 φ) (hη : C1 η) : C1 (pr φ η) := by
  refine ⟨(hφ.d.comp (by unfold Fin.init; fun_prop)).mul (hη.d.comp (by fun_prop)), ?_⟩
  --> ⊢ HasCompactSupport (pr φ η)
  obtain ⟨a, a0, ha⟩ := hφ.bd
  --> a : ℝ;  a0 : a > 0;  ha : ∀ (x : Config 16), φ x ≠ 0 → ‖x‖ ≤ a
  obtain ⟨b, b0, hb⟩ := hη.bd
  --> b : ℝ;  b0 : b > 0;  hb : ∀ (x : Space), η x ≠ 0 → ‖x‖ ≤ b
  refine cs_of (max a b) fun y hy => (pi_norm_le_iff_of_nonempty _).2 (Fin.lastCases ?_ fun i => ?_)
  --> y : Config 17;  hy : pr φ η y ≠ 0  ⊢ ‖y (Fin.last 16)‖ ≤ max a b
  · exact le_max_of_le_right (hb _ (right_ne_zero_of_mul hy))
  --> y : Config 17;  hy : pr φ η y ≠ 0;  i : Fin 16  ⊢ ‖y i.castSucc‖ ≤ max a b
  · exact le_max_of_le_left ((norm_le_pi_norm (Fin.init y) i).trans (ha _ (left_ne_zero_of_mul hy)))
theorem pr_d (hφ : C1 φ) (hη : C1 η) (v y) : pd v (pr φ η) y = pd (Fin.init v) φ (Fin.init y) * η (y (Fin.last 16)) + φ (Fin.init y) * pd (v (Fin.last 16)) η (y (Fin.last 16)) :=
  (pd_of_line ((pr_1 hφ hη).df y) ((pd_line hφ.df (Fin.init y) (Fin.init v)).fun_mul (pd_line hη.df (y (Fin.last 16)) (v (Fin.last 16))))).trans (by simp)
theorem gr_e (hφ : C1 φ) (hη : C1 η) (i : Fin 16) (y) : gr (pr φ η) i.castSucc y = η (y (Fin.last 16)) • gr φ i (Fin.init y) := by
  ext k
  --> k : Fin 3  ⊢ (gr (pr φ η) i.castSucc y).ofLp k = (η (y (Fin.last 16)) • gr φ i (Fin.init y)).ofLp k
  have a : Fin.init (unitOf i.castSucc k) = unitOf i k := by funext j; /-> j : Fin 16  ⊢ Fin.init (unitOf i.castSucc k) j = unitOf i k j -/ simp [Fin.init, unitOf, Pi.single_apply]
  have b : unitOf i.castSucc k (Fin.last 16) = 0 := Pi.single_eq_of_ne (Fin.castSucc_lt_last i).ne' _
  simp only [gr, pr_d hφ hη, a, b, pd_z]; /-> ⊢ pd (unitOf i k) φ (Fin.init y) * η (y (Fin.last 16)) + φ (Fin.init y) * 0 = (η (y (Fin.last 16)) • WithLp.toLp 2 fun k => pd (unitOf i k) φ (Fin.init y)).ofLp k -/ simp [mul_comm]
theorem gr_h (hφ : C1 φ) (hη : C1 η) (y) : gr (pr φ η) (Fin.last 16) y = φ (Fin.init y) • g1 η (y (Fin.last 16)) := by
  ext k
  --> k : Fin 3  ⊢ (gr (pr φ η) (Fin.last 16) y).ofLp k = (φ (Fin.init y) • g1 η (y (Fin.last 16))).ofLp k
  have a : Fin.init (unitOf (Fin.last 16) k) = 0 := funext fun j => Pi.single_eq_of_ne (M := fun _ => Space) (Fin.castSucc_lt_last j).ne _
  simp only [gr, pr_d hφ hη, a, pd_z]; /-> ⊢ 0 * η (y (Fin.last 16)) + φ (Fin.init y) * pd (unitOf (Fin.last 16) k (Fin.last 16)) η (y (Fin.last 16)) = … -/ simp [g1, unitOf]
theorem z2 (hφ : C1 φ) (hη : C1 η) {u} (t : |d.τ u| ≤ 1/2) (a c k) (i : Fin 16) :
    Has (fun y => GG d (pr φ η) u a c i.castSucc k y * GG d (pr φ η) u a c (Fin.last 16) k y) 0 := by
  have h := pr_1 hφ hη
  --> h : C1 (pr φ η)
  refine zs (GG_i d h _ _ _ _ _ (GG_c d h _ _ _ _ _)) (Fin.last 16) fun x => ?_
  --> x : Fin 17 → Space
  --> ⊢ ∫ (y : Space), GG d (pr φ η) u a c i.castSucc k (update x (Fin.last 16) y) * GG d (pr φ η) u a c (Fin.last 16) k (update x (Fin.last 16) y) = 0
  have := congrArg (φ (Fin.init x) * (a * d.G u (x i.castSucc) (φ (Fin.init x)) (gr φ i (Fin.init x)) k + c * d.D u (x i.castSucc) (φ (Fin.init x)) (gr φ i (Fin.init x)) k) * ·) (d.skew hη t k a c)
  simp only [mul_zero, ← integral_const_mul] at this
  --> this : ∫ (a_1 : Space), φ (Fin.init x) * (a * (d.G u (x i.castSucc) (φ (Fin.init x)) (gr φ i (Fin.init x))).ofLp k + c * (d.D u (x i.castSucc) (φ (Fin.init x)) (gr φ i (Fin.init x))).ofLp k) * (η a_1 * (a * (d.G u a_1 (η a_1) (g1 η a_1)).ofLp k + c * (d.D u a_1 (η a_1) (g1 η a_1)).ofLp k)) = 0
  rw [← this]; congr 1; ext y
  --> y : Space
  --> ⊢ … = φ (Fin.init x) * (a * (d.G u (x i.castSucc) (φ (Fin.init x)) (gr φ i (Fin.init x))).ofLp k + c * (d.D u (x i.castSucc) (φ (Fin.init x)) (gr φ i (Fin.init x))).ofLp k) * (η y * (a * (d.G u y (η y) (g1 η y)).ofLp k + c * (d.D u y (η y) (g1 η y)).ofLp k))
  simp only [GG, gr_e hφ hη, gr_h hφ hη, pr, Fin.init_update_last, update_self, update_of_ne (Fin.castSucc_lt_last i).ne, d.G_m, d.D_m]
  --> ⊢ (a * (d.G u (x i.castSucc) (φ (Fin.init x) * η y) (η y • gr φ i (Fin.init x))).ofLp k + c * (d.D u (x i.castSucc) (φ (Fin.init x) * η y) (η y • gr φ i (Fin.init x))).ofLp k) * (a * (φ (Fin.init x) • d.G u y (η y) (g1 η y)).ofLp k + c * (φ (Fin.init x) • d.D u y (η y) (g1 η y)).ofLp k) = …
  simp only [mul_comm (φ _) (η _), d.G_m, d.D_m, PiLp.smul_apply, smul_eq_mul]; /-> ⊢ (a * (η y * …) + c * (η y * …)) * (a * (φ (Fin.init x) * (d.G u y (η y) (g1 η y)).ofLp k) + c * (φ (Fin.init x) * (d.D u y (η y) (g1 η y)).ofLp k)) = φ (Fin.init x) * (a * (d.G u (x i.castSucc) (φ (Fin.init x)) (gr φ i (Fin.init x))).ofLp k + c * (d.D u (x i.castSucc) (φ (Fin.init x)) (gr φ i (Fin.init x))).ofLp k) * … -/ ring
def nn (i : Fin 17) : ℝ := if i = Fin.last 16 then 1 else 16
theorem cs17 (g : Fin 17 → ℝ) : (∑ i, g i)^2 ≤ ∑ i, nn i * g i ^ 2 + 2 * ∑ i : Fin 16, g i.castSucc * g (Fin.last 16) := by
  have := sq_sum_le_card_mul_sum_sq (s := .univ) (f := fun i : Fin 16 => g i.castSucc)
  --> this : (∑ i, g i.castSucc) ^ 2 ≤ ↑Finset.univ.card * ∑ i, g i.castSucc ^ 2
  simp only [Fin.sum_univ_castSucc (n := 16), nn, Fin.castSucc_ne_last, if_true, if_false, ← Finset.mul_sum, ← Finset.sum_mul, Finset.card_fin, Nat.cast_ofNat] at this ⊢
  --> this : (∑ i, g i.castSucc) ^ 2 ≤ 16 * ∑ i, g i.castSucc ^ 2
  --> ⊢ (∑ i, g i.castSucc + g (Fin.last 16)) ^ 2 ≤ 16 * ∑ i, g i.castSucc ^ 2 + 1 * g (Fin.last 16) ^ 2 + 2 * ((∑ i, g i.castSucc) * g (Fin.last 16))
  linarith
def K1 (i : Fin 17) (u y : Space) (s : ℝ) (p : Space) : ℝ := (1 / (2 * ms i) + nn i * cM) * ‖d.G u y s p‖^2 + nn i * cμ * ‖d.D u y s p‖^2
theorem per_u (hχ : C1 χ) (hφ : C1 φ) (hη : C1 η) (hψ : ψ = pr φ η) (hΨ : C1 (d.Ψ χ ψ)) (n1 : ∫ y, ψ y ^ 2 = 1) {u n o : Space} (t : |d.τ u| ≤ 1/2)
    (hn : d.f n = aa) (ho : d.f o = aa - 1) {E a c : ℝ}
    (hK : Has (fun y => χ u ^ 2 * ∑ i, K1 d i u (y i) (ψ y) (gr ψ i y)) a)
    (hU : Has (fun y : Config 17 => χ u ^ 2 * ψ y ^ 2 * U (fun i => d.Φ u (y i)) (d.Φ u n) (d.Φ u o)) c) :
    ∫ x, den n o E (d.Ψ χ ψ) (u, x) ≤ cμ * gradSq χ u - E * χ u ^ 2 + a + c := by
  have h : C1 ψ := hψ ▸ pr_1 hφ hη
  have tr := h.trial
  --> tr : Trial ψ
  have N : Has (fun y => ψ y ^ 2) 1 := ⟨by fun_prop, n1⟩
  have Z2 (a c k) := Has.sum .univ (z2 d hφ hη t a c k)
  --> Z2 : ∀ (a c : ℝ) (k : Fin 3), Has (fun x => ∑ i, GG d (pr φ η) u a c i.castSucc k x * GG d (pr φ η) u a c (Fin.last 16) k x) (∑ i, 0)
  rw [← hψ] at Z2
  --> Z2 : ∀ (a c : ℝ) (k : Fin 3), Has (fun x => ∑ i, GG d ψ u a c i.castSucc k x * GG d ψ u a c (Fin.last 16) k x) (∑ i, 0)
  have R := ((N.mul (cμ * gradSq χ u)).add hK).add (Has.sum .univ fun k => (((Z2 1 0 k).mul (2 * cM * χ u ^ 2)).add ((Z2 0 1 k).mul (2 * cμ * χ u ^ 2))).sub
    ((Has.sum .univ fun i => z1 d h t 0 1 i k).mul (2 * cμ * χ u * pd (unit k) χ u)))
  let F (y : Config 17) := ∑ k, (χ u ^ 2 * ∑ i, GG d ψ u 1 0 i k y ^ 2 / (2 * ms i) + cM * (χ u * ∑ i, GG d ψ u 1 0 i k y) ^ 2 +
    cμ * (pd (unit k) χ u * ψ y - χ u * ∑ i, GG d ψ u 0 1 i k y) ^ 2)
  have iF : Integrable F := intc h (by have := GG_c d h u; have := h.d.continuous; simp only [F]; fun_prop) fun y z p => by simp [F, GG, z, gr_0 p, d.G_0, d.D_0]
  have l := (Has.of iF).le R fun y => by
    --> y : Config 17
    --> ⊢ F y ≤ cμ * gradSq χ u * ψ y ^ 2 + χ u ^ 2 * ∑ i, K1 d i u (y i) (ψ y) (gr ψ i y) + ∑ i, (2 * cM * χ u ^ 2 * ∑ i_1, GG d ψ u 1 0 i_1.castSucc i y * GG d ψ u 1 0 (Fin.last 16) i y + 2 * cμ * χ u ^ 2 * ∑ i_1, GG d ψ u 0 1 i_1.castSucc i y * GG d ψ u 0 1 (Fin.last 16) i y - 2 * cμ * χ u * pd (QM.unit i) χ u * ∑ i_1, ψ y * GG d ψ u 0 1 i_1 i y)
    have a (k) := cs17 fun i => GG d ψ u 1 0 i k y
    --> hK : Has (fun y => χ u ^ 2 * ∑ i, K1 d i u (y i) (ψ y) (gr ψ i y)) a✝
    --> a : ∀ (k : Fin 3), (∑ i, GG d ψ u 1 0 i k y) ^ 2 ≤ ∑ i, nn i * GG d ψ u 1 0 i k y ^ 2 + 2 * ∑ i, GG d ψ u 1 0 i.castSucc k y * GG d ψ u 1 0 (Fin.last 16) k y
    have b (k) := cs17 fun i => GG d ψ u 0 1 i k y
    --> b : ∀ (k : Fin 3), (∑ i, GG d ψ u 0 1 i k y) ^ 2 ≤ ∑ i, nn i * GG d ψ u 0 1 i k y ^ 2 + 2 * ∑ i, GG d ψ u 0 1 i.castSucc k y * GG d ψ u 0 1 (Fin.last 16) k y
    have e : ∑ i, K1 d i u (y i) (ψ y) (gr ψ i y) = ∑ k, (∑ i, GG d ψ u 1 0 i k y ^ 2 / (2 * ms i) + cM * ∑ i, nn i * GG d ψ u 1 0 i k y ^ 2 + cμ * ∑ i, nn i * GG d ψ u 0 1 i k y ^ 2) := by
      simp only [Finset.mul_sum, ← Finset.sum_add_distrib, Fin.sum_univ_three, K1, nsq, GG]
      exact Finset.sum_congr rfl fun i _ => by ring
    have : 0 < cM := by norm_num [cM]
    have : 0 < cμ := by norm_num [cμ]
    simp only [e, F, gradSq, Fin.sum_univ_three, ← Finset.mul_sum _ _ (ψ y)]
    linear_combination cM * χ u ^ 2 * (a 0 + a 1 + a 2) + cμ * χ u ^ 2 * (b 0 + b 1 + b 2)
  --> l : ∫ (x : Config 17), F x ≤ cμ * gradSq χ u * 1 + a + ∑ i, (2 * cM * χ u ^ 2 * ∑ i, 0 + 2 * cμ * χ u ^ 2 * ∑ i, 0 - 2 * cμ * χ u * pd (QM.unit i) χ u * ∑ i, 0)
  rw [d.cov t, ((((Has.of iF).add hU).sub (N.mul (E * χ u ^ 2))).eq fun y => ?_).2]
  --> ⊢ (∫ (x : Config 17), F x) + c - E * χ u ^ 2 * 1 ≤ cμ * gradSq χ u - E * χ u ^ 2 + a + c
  · simp at l; /-> l : ∫ (x : Config 17), F x ≤ cμ * gradSq χ u + a -/ linarith
  --> y : Config 17
  --> ⊢ F y + χ u ^ 2 * ψ y ^ 2 * U (fun i => d.Φ u (y i)) (d.Φ u n) (d.Φ u o) - E * χ u ^ 2 * ψ y ^ 2 = (∏ i, d.J u (y i)) * den n o E (d.Ψ χ ψ) (u, fun i => d.Φ u (y i))
  have s (g : Fin 17 → Space) (i k) : ∑ j, ⟪g j, unitOf i k j⟫ = g i k := by
    rw [Finset.sum_eq_single i] <;> simp +contextual [unitOf, innu]
  simp only [den, d.Ψ_d hχ h hΨ t, d.Ψ_v t, pd_z, inner_zero_right, sub_zero, Pi.zero_apply, zero_sub, s, innu, F, GG, one_mul, zero_mul, add_zero, zero_add,
    Finset.sum_neg_distrib, show d.Φ u n = n + aa • u by rw [Df.Φ, hn], show d.Φ u o = o + (aa-1) • u by rw [Df.Φ, ho],
    mul_pow, mul_div_assoc, ← Finset.mul_sum, Fin.sum_univ_three]
  rw [eq_inv_of_mul_eq_one_left (d.Wt_sq t y)]
  have : d.Wt u y ≠ 0 := exp_ne_zero _
  rw [eq_inv_mul_iff_mul_eq₀ (pow_ne_zero 2 this)]; ring
end Z
end
end

-- Module Def
section
noncomputable section
namespace Z
open QM Real Set Filter Topology Function
open scoped RealInnerProductSpace
variable {b : ℝ} {χ η : Space → ℝ} {ψ : Config 17 → ℝ} {φ : Config 16 → ℝ} (d : Df)
theorem pair_avg (hχ : Bump b χ) (h : C1 ψ) (hb : |d.A| * ‖d.κ‖ * b ≤ 1/2) (c : ℝ) {p q : Config 17 → Space} (hp : Continuous p) (hq : Continuous q)
    (w : Weight fun y => ‖p y - q y‖⁻¹) :
    Has (fun z : Space × Config 17 => χ z.1 ^ 2 * ψ z.2 ^ 2 * (c / ‖d.Φ z.1 (p z.2) - d.Φ z.1 (q z.2)‖)) (∫ y, ψ y ^ 2 * (c / ‖p y - q y‖)) := by
  have e (u x y) : d.Φ u x - d.Φ u y = x - y + (d.f x - d.f y) • u := by unfold Df.Φ; /-> ⊢ x + d.f x • u - (y + d.f y • u) = x - y + (d.f x - d.f y) • u -/ module
  have b0 := hχ.pos
  --> b0 : 0 < b
  have l (x y) : |d.f x - d.f y| * b ≤ ‖x - y‖ / 2 := by
    rw [Df.f, Df.f, ← mul_sub, abs_mul]; grw [abs_sin_sub_sin_le]
    --> ⊢ |d.A| * |d.θ x - d.θ y| * b ≤ ‖x - y‖ / 2
    rw [Df.θ, Df.θ, add_sub_add_right_eq_sub, ← inner_sub_right]; grw [abs_real_inner_le_norm]
    --> ⊢ |d.A| * (‖d.κ‖ * ‖x - y‖) * b ≤ ‖x - y‖ / 2
    linear_combination ‖x - y‖ * hb
  have t := h.trial
  --> t : Trial ψ
  have i : Integrable fun z : Space × Config 17 => χ z.1 ^ 2 * ψ z.2 ^ 2 * (c / ‖d.Φ z.1 (p z.2) - d.Φ z.1 (q z.2)‖) := by
    refine ((hχ.int (g := fun _ => 2 * |c|) continuous_const).mul_prod (w.mul_rapid (g := fun y => ψ y ^ 2) (by fun_prop)).integrable).mono' ?_ (.of_forall fun z => ?_)
    --> ⊢ AEStronglyMeasurable … (volume.prod volume)
    · have := hχ.c.d.continuous; have := h.d.continuous
      --> this✝ : Continuous χ;  this : Continuous ψ
      apply Measurable.aestronglyMeasurable; unfold Df.Φ Df.f; /-> ⊢ Measurable fun z => χ z.1 ^ 2 * ψ z.2 ^ 2 * (c / ‖p z.2 + (d.A * sin (d.θ (p z.2))) • z.1 - (q z.2 + (d.A * sin (d.θ (q z.2))) • z.1)‖) -/ fun_prop
    --> z : Space × Config 17  ⊢ ‖…‖ ≤ χ z.1 ^ 2 * (2 * |c|) * (‖p z.2 - q z.2‖⁻¹ * ψ z.2 ^ 2)
    by_cases z0 : χ z.1 = 0
    --> z0 : χ z.1 = 0
    · simp [z0]
    --> z0 : ¬χ z.1 = 0
    generalize p z.2 = x; generalize q z.2 = y
    --> x y : Space
    --> ⊢ ‖χ z.1 ^ 2 * ψ z.2 ^ 2 * (c / ‖d.Φ z.1 x - d.Φ z.1 y‖)‖ ≤ χ z.1 ^ 2 * (2 * |c|) * (‖x - y‖⁻¹ * ψ z.2 ^ 2)
    by_cases xy : x = y
    --> xy : x = y
    · simp [xy]
    --> xy : ¬x = y
    have := norm_sub_pos_iff.2 xy
    --> this : 0 < ‖x - y‖
    have g : ‖x - y‖ / 2 ≤ ‖d.Φ z.1 x - d.Φ z.1 y‖ := by
      have := norm_sub_le_norm_add (x - y) ((d.f x - d.f y) • z.1)
      --> this : ‖x - y‖ - ‖(d.f x - d.f y) • z.1‖ ≤ ‖x - y + (d.f x - d.f y) • z.1‖
      rw [norm_smul, norm_eq_abs, ← e] at this
      --> this : ‖x - y‖ - |d.f x - d.f y| * ‖z.1‖ ≤ ‖d.Φ z.1 x - d.Φ z.1 y‖
      linear_combination this + l x y + |d.f x - d.f y| * hχ.z _ z0
    simp only [norm_mul, norm_div, norm_pow, norm_eq_abs, sq_abs, abs_norm]
    --> ⊢ χ z.1 ^ 2 * ψ z.2 ^ 2 * (|c| / ‖d.Φ z.1 x - d.Φ z.1 y‖) ≤ χ z.1 ^ 2 * (2 * |c|) * (‖x - y‖⁻¹ * ψ z.2 ^ 2)
    grw [← g]; apply le_of_eq; /-> ⊢ χ z.1 ^ 2 * ψ z.2 ^ 2 * (|c| / (‖x - y‖ / 2)) = χ z.1 ^ 2 * (2 * |c|) * (‖x - y‖⁻¹ * ψ z.2 ^ 2) -/ field_simp
  refine ⟨i, (integral_prod_symm _ i).trans ?_⟩
  --> ⊢ ∫ (y : Config 17) (x : Space), χ (x, y).1 ^ 2 * ψ (x, y).2 ^ 2 * (c / ‖d.Φ (x, y).1 (p (x, y).2) - d.Φ (x, y).1 (q (x, y).2)‖) = ∫ (y : Config 17), ψ y ^ 2 * (c / ‖p y - q y‖)
  congr 1; ext y
  --> y : Config 17  ⊢ ∫ (x : Space), … = ψ y ^ 2 * (c / ‖p y - q y‖)
  simp only [e]
  --> ⊢ ∫ (x : Space), χ x ^ 2 * ψ y ^ 2 * (c / ‖p y - q y + (d.f (p y) - d.f (q y)) • x‖) = ψ y ^ 2 * (c / ‖p y - q y‖)
  rw [div_eq_mul_one_div c ‖p y - q y‖, ← hχ.newton _ _ ((l (p y) (q y)).trans (half_le_self (norm_nonneg _))), ← integral_const_mul, ← integral_const_mul]
  --> ⊢ … = ∫ (a : Space), ψ y ^ 2 * (c * (χ a ^ 2 / ‖p y - q y + (d.f (p y) - d.f (q y)) • a‖))
  congr 1; ext u; /-> u : Space  ⊢ χ u ^ 2 * ψ y ^ 2 * (c / ‖p y - q y + (d.f (p y) - d.f (q y)) • u‖) = ψ y ^ 2 * (c * (χ u ^ 2 / ‖p y - q y + (d.f (p y) - d.f (q y)) • u‖)) -/ ring
theorem U_avg (hχ : Bump b χ) (h : C1 ψ) (hb : |d.A| * ‖d.κ‖ * b ≤ 1/2) (n o) :
    Has (fun z : Space × Config 17 => χ z.1 ^ 2 * ψ z.2 ^ 2 * U (fun i => d.Φ z.1 (z.2 i)) (d.Φ z.1 n) (d.Φ z.1 o)) (∫ y, ψ y ^ 2 * U y n o) := by
  have t := h.trial
  --> t : Trial ψ
  simp only [U, mul_add, Finset.mul_sum]
  rw [(Has.add (.sum _ fun i => .add (.add (.sum _ fun j => .of ?_) (.of ?_)) (.of ?_)) (.of ?_)).2]
  rotate_left
  --> ⊢ Integrable (fun y => ψ y ^ 2 * (56 / ‖n - o‖)) volume
  iterate 4 fun_prop
  have P := @pair_avg _ _ _ d hχ h hb
  --> P : ∀ (c : ℝ) {p q : Config 17 → Space}, Continuous p → Continuous q → (Weight fun y => ‖p y - q y‖⁻¹) → Has (fun z => χ z.1 ^ 2 * ψ z.2 ^ 2 * (c / ‖d.Φ z.1 (p z.2) - d.Φ z.1 (q z.2)‖)) (∫ (y : Config 17), ψ y ^ 2 * (c / ‖p y - q y‖))
  --> ⊢ (long)
  refine .add (.sum _ fun i => .add (.add (.sum _ fun j => ?_) ?_) ?_) ?_
  --> i j : Fin 17
  --> ⊢ Has (fun z => χ z.1 ^ 2 * ψ z.2 ^ 2 * (qq i * qq j / ‖d.Φ z.1 (z.2 i) - d.Φ z.1 (z.2 j)‖)) (∫ (x : Config 17), ψ x ^ 2 * (qq i * qq j / ‖x i - x j‖))
  · have := @P (qq i * qq j) (· i) (· j) (by fun_prop) (by fun_prop) (by fun_prop); /-> this : Has (fun z => χ z.1 ^ 2 * ψ z.2 ^ 2 * (qq i * qq j / ‖d.Φ z.1 (z.2 i) - d.Φ z.1 (z.2 j)‖)) (∫ (y : Config 17), ψ y ^ 2 * (qq i * qq j / ‖y i - y j‖)) -/ exact this
  --> i : Fin 17
  --> ⊢ Has (fun z => χ z.1 ^ 2 * ψ z.2 ^ 2 * (qq i * 7 / ‖d.Φ z.1 (z.2 i) - d.Φ z.1 n‖)) (∫ (x : Config 17), ψ x ^ 2 * (qq i * 7 / ‖x i - n‖))
  · have := @P (qq i * 7) (· i) (fun _ => n) (by fun_prop) (by fun_prop) (by fun_prop); /-> this : Has (fun z => χ z.1 ^ 2 * ψ z.2 ^ 2 * (qq i * 7 / ‖d.Φ z.1 (z.2 i) - d.Φ z.1 n‖)) (∫ (y : Config 17), ψ y ^ 2 * (qq i * 7 / ‖y i - n‖)) -/ exact this
  --> i : Fin 17
  --> ⊢ Has (fun z => χ z.1 ^ 2 * ψ z.2 ^ 2 * (qq i * 8 / ‖d.Φ z.1 (z.2 i) - d.Φ z.1 o‖)) (∫ (x : Config 17), ψ x ^ 2 * (qq i * 8 / ‖x i - o‖))
  · have := @P (qq i * 8) (· i) (fun _ => o) (by fun_prop) (by fun_prop) (by fun_prop); /-> this : Has (fun z => χ z.1 ^ 2 * ψ z.2 ^ 2 * (qq i * 8 / ‖d.Φ z.1 (z.2 i) - d.Φ z.1 o‖)) (∫ (y : Config 17), ψ y ^ 2 * (qq i * 8 / ‖y i - o‖)) -/ exact this
  --> ⊢ Has (fun z => χ z.1 ^ 2 * ψ z.2 ^ 2 * (56 / ‖d.Φ z.1 n - d.Φ z.1 o‖)) (∫ (x : Config 17), ψ x ^ 2 * (56 / ‖n - o‖))
  · have := @P 56 (fun _ => n) (fun _ => o) (by fun_prop) (by fun_prop) (by fun_prop); /-> this : Has (fun z => χ z.1 ^ 2 * ψ z.2 ^ 2 * (56 / ‖d.Φ z.1 n - d.Φ z.1 o‖)) (∫ (y : Config 17), ψ y ^ 2 * (56 / ‖n - o‖)) -/ exact this
theorem τ_le {u} (h : ‖u‖ ≤ b) : |d.τ u| ≤ |d.A| * ‖d.κ‖ * b := by
  rw [Df.τ, abs_mul, mul_assoc]; /-> ⊢ |d.A| * |⟪d.κ, u⟫| ≤ |d.A| * (‖d.κ‖ * b) -/ grw [abs_real_inner_le_norm, h]
theorem gr_sq {N} (ψ : Config N → ℝ) (i y) : ‖gr ψ i y‖^2 = gradSqOf i ψ y := nsq _
theorem deform (hχ : Bump b χ) (hφ : C1 φ) (P : Pauli 8 φ) (hη : C1 η) (hψ : ψ = pr φ η) (n1 : ∫ y, ψ y ^ 2 = 1) {n o : Space}
    (hb : |d.A| * ‖d.κ‖ * b ≤ 1/2) (hn : d.f n = aa) (ho : d.f o = aa - 1) {α β : Fin 17 → ℝ}
    (hK : ∀ i y s p, ∫ u, χ u ^ 2 * K1 d i u y s p ≤ α i * ‖p‖^2 + β i * s^2) :
    particles.groundEnergy ≤ 1e-6 + cμ * (114/7/b^2) + ∑ i, (α i * (∫ y, gradSqOf i ψ y) + β i) + ∫ y, ψ y ^ 2 * U y n o := by
  have h : C1 ψ := hψ ▸ pr_1 hφ hη
  have t (u) (hu : ‖u‖ ≤ b) := (τ_le d hu).trans hb
  --> t : ∀ (u : Space), ‖u‖ ≤ b → |d.τ u| ≤ 1 / 2
  have hΨ := d.Ψ_1 hχ h t
  --> hΨ : C1 (d.Ψ χ ψ)
  have tr := h.trial
  --> tr : Trial ψ
  have tχ := hχ.c.trial
  --> tχ : Trial χ
  have f := full n o hΨ fun i j ij s u x => by
    --> i j : Fin 16;  ij : i ≠ j;  s : ↑i < 8 ↔ ↑j < 8;  u : Space;  x : Config 17
    --> ⊢ d.Ψ χ ψ (u, x ∘ ⇑(Equiv.swap i.castSucc j.castSucc)) = -d.Ψ χ ψ (u, x)
    have := P i j ij s fun i => d.Y u (x i.castSucc)
    --> this : φ ((fun i => d.Y u (x i.castSucc)) ∘ ⇑(Equiv.swap i j)) = -φ fun i => d.Y u (x i.castSucc)
    simp only [Df.Ψ, comp_def, Equiv.sum_comp _ fun i => d.lw u (x i), hψ, pr, Fin.init_def, (Fin.castSucc_injective 16).swap_apply,
      Equiv.swap_apply_of_ne_of_ne (Fin.castSucc_lt_last i).ne' (Fin.castSucc_lt_last j).ne'] at this ⊢
    --> this : (φ fun x_1 => d.Y u (x ((Equiv.swap i j) x_1).castSucc)) = -φ fun i => d.Y u (x i.castSucc)
    --> ⊢ χ u * ((φ fun k => d.Y u (x ((Equiv.swap i j) k).castSucc)) * η (d.Y u (x (Fin.last 16)))) * rexp (∑ i, d.lw u (x i)) = -(χ u * ((φ fun k => d.Y u (x k.castSucc)) * η (d.Y u (x (Fin.last 16)))) * rexp (∑ i, d.lw u (x i)))
    rw [this]; /-> ⊢ χ u * ((-φ fun i => d.Y u (x i.castSucc)) * η (d.Y u (x (Fin.last 16)))) * rexp (∑ i, d.lw u (x i)) = … -/ ring
  --> f : 0 ≤ ∫ (q : Space × Config 17), den n o (particles.groundEnergy - 1e-6) (d.Ψ χ ψ) q
  have hU := U_avg d hχ h hb n o
  --> hU : Has (fun z => χ z.1 ^ 2 * ψ z.2 ^ 2 * U (fun i => d.Φ z.1 (z.2 i)) (d.Φ z.1 n) (d.Φ z.1 o)) (∫ (y : Config 17), ψ y ^ 2 * U y n o)
  have iK : Integrable fun z : Space × Config 17 => χ z.1 ^ 2 * ∑ i, K1 d i z.1 (z.2 i) (ψ z.2) (gr ψ i z.2) := by
    have := hχ.c.d.continuous; have := h.d.continuous; have := h.d
    --> this✝¹ : Continuous χ;  this✝ : Continuous ψ;  this : ContDiff ℝ 1 ψ
    refine Continuous.integrable_of_hasCompactSupport (by unfold K1; fun_prop) (.intro (IsCompact.prod hχ.c.c h.c) fun z hz => ?_)
    --> z : Space × Config 17;  hz : z ∉ tsupport χ ×ˢ tsupport ψ
    --> ⊢ χ z.1 ^ 2 * ∑ i, K1 d i z.1 (z.2 i) (ψ z.2) (gr ψ i z.2) = 0
    rcases not_and_or.1 hz with g | g
    --> g : z.1 ∉ tsupport χ
    · simp [image_eq_zero_of_notMem_tsupport g]
    --> g : z.2 ∉ tsupport ψ
    · simp [image_eq_zero_of_notMem_tsupport g, gr_0 (pd0 g), K1, d.G_0, d.D_0]
  have l1 := (Has.of iK).fub'.le (Has.sum .univ fun i => ((Has.of (f := gradSqOf i ψ) (by fun_prop)).mul (α i)).add (Has.mul ⟨by fun_prop, n1⟩ (β i))) fun y => by
    --> y : Config 17
    --> ⊢ ∫ (x : Space), χ (x, y).1 ^ 2 * ∑ i, K1 d i (x, y).1 ((x, y).2 i) (ψ (x, y).2) (gr ψ i (x, y).2) ≤ ∑ i, (α i * gradSqOf i ψ y + β i * ψ y ^ 2)
    simp only [Finset.mul_sum, ← gr_sq]
    --> ⊢ ∫ (x : Space), ∑ i, χ x ^ 2 * K1 d i x (y i) (ψ y) (gr ψ i y) ≤ ∑ x, (α x * ‖gr ψ x y‖ ^ 2 + β x * ψ y ^ 2)
    rw [integral_finsetSum _ fun i _ => hχ.int (by unfold K1; /-> i : Fin 17;  x✝ : i ∈ Finset.univ  ⊢ Continuous fun x => (1 / (2 * ms i) + nn i * cM) * ‖d.G x (y i) (ψ y) (gr ψ i y)‖ ^ 2 + nn i * cμ * ‖d.D x (y i) (ψ y) (gr ψ i y)‖ ^ 2 -/ fun_prop)]
    --> ⊢ ∑ i, ∫ (a : Space), χ a ^ 2 * K1 d i a (y i) (ψ y) (gr ψ i y) ≤ ∑ x, (α x * ‖gr ψ x y‖ ^ 2 + β x * ψ y ^ 2)
    exact Finset.sum_le_sum fun i _ => hK _ _ _ _
  --> l1 : ∫ (x : Space × Config 17), χ x.1 ^ 2 * ∑ i, K1 d i x.1 (x.2 i) (ψ x.2) (gr ψ i x.2) ≤ ∑ i, ((α i * ∫ (x : Config 17), gradSqOf i ψ x) + β i * 1)
  have l2 := (Has.of (den_int n o (particles.groundEnergy - 1e-6) hΨ.trial)).fub.ae ((((Has.mul ⟨by fun_prop, hχ.k⟩ cμ).sub
      (Has.mul ⟨by fun_prop, hχ.n⟩ (particles.groundEnergy - 1e-6))).add (Has.of iK).fub).add hU.fub) (by
    --> ⊢ ∀ᵐ (x : Space), ∫ (y : Config 17), den n o (particles.groundEnergy - 1e-6) (d.Ψ χ ψ) (x, y) ≤ (cμ * gradSq χ x - (particles.groundEnergy - 1e-6) * χ x ^ 2 + ∫ (y : Config 17), χ (x, y).1 ^ 2 * ∑ i, K1 d i (x, y).1 ((x, y).2 i) (ψ (x, y).2) (gr ψ i (x, y).2)) + ∫ (y : Config 17), χ (x, y).1 ^ 2 * ψ (x, y).2 ^ 2 * U (fun i => d.Φ (x, y).1 ((x, y).2 i)) (d.Φ (x, y).1 n) (d.Φ (x, y).1 o)
    filter_upwards [iK.prod_right_ae, hU.1.prod_right_ae] with u a c
    --> u : Space;  a : Integrable (fun y => χ u ^ 2 * ∑ i, K1 d i u (y i) (ψ y) (gr ψ i y)) volume
    --> c : Integrable (fun y => χ u ^ 2 * ψ y ^ 2 * U (fun i => d.Φ u (y i)) (d.Φ u n) (d.Φ u o)) volume
    --> ⊢ ∫ (y : Config 17), den n o (particles.groundEnergy - 1e-6) (d.Ψ χ ψ) (u, y) ≤ (cμ * gradSq χ u - (particles.groundEnergy - 1e-6) * χ u ^ 2 + ∫ (y : Config 17), χ u ^ 2 * ∑ i, K1 d i u (y i) (ψ y) (gr ψ i y)) + ∫ (y : Config 17), χ u ^ 2 * ψ y ^ 2 * U (fun i => d.Φ u (y i)) (d.Φ u n) (d.Φ u o)
    rcases lt_or_ge b ‖u‖ with g | g
    --> g : b < ‖u‖
    · have z (x) := notMem_tsupport_iff_eventuallyEq.2 (d.Ψ_out (ψ := ψ) (q := (u, x)) hχ g)
      --> z : ∀ (x : Config 17), (u, x) ∉ tsupport (d.Ψ χ ψ)
      simp [den, pd0 (z _), image_eq_zero_of_notMem_tsupport (z _), not_not.1 (mt (hχ.z u) g.not_ge)]
      --> ⊢ 0 ≤ cμ * gradSq χ u
      unfold cμ gradSq; /-> ⊢ 0 ≤ (1 / 51038 + 1 / 58298) * ∑ k, pd (QM.unit k) χ u ^ 2 -/ positivity
    --> g : ‖u‖ ≤ b
    · exact per_u d hχ.c hφ hη hψ hΨ n1 (t u g) hn ho (.of a) (.of c))
  --> l2 : ∫ (x : Space × Config 17), den n o (particles.groundEnergy - 1e-6) (d.Ψ χ ψ) x ≤ (cμ * (114 / 7 / b ^ 2) - (particles.groundEnergy - 1e-6) * 1 + ∫ (x : Space × Config 17), χ x.1 ^ 2 * ∑ i, K1 d i x.1 (x.2 i) (ψ x.2) (gr ψ i x.2)) + ∫ (y : Config 17), ψ y ^ 2 * U y n o
  simp only [mul_one] at l1 l2
  --> l1 : … ≤ ∑ x, ((α x * ∫ (x_1 : Config 17), gradSqOf x ψ x_1) + β x)
  --> l2 : … ≤ (cμ * (114 / 7 / b ^ 2) - (particles.groundEnergy - 1e-6) + …) + …
  linarith
end Z
end
end

-- Module Sub
section
noncomputable section
namespace Z
open QM Real Set Filter Topology Function Numerics
variable {N up : ℕ}
def Vn (nu : List (ℝ × Space)) (y : Space) : ℝ := (nu.map fun n => n.1 / ‖y - n.2‖).sum
@[fun_prop] theorem Vn_w (nu) : Weight (Vn nu) := Weight.list_sum _ (by intros; fun_prop)
def Part (up : ℕ) (i : Fin N) (ψ : Config N → ℝ) : Prop :=
  ∀ p, spinPerm N up p i = i → ∀ x, ψ (x ∘ spinPerm N up p) = qm_perm_sign N up p * ψ x
theorem far {nu E} (hE : AtLeast (molecule N up nu) E) {i} {ψ : Config N → ℝ} (t : Trial ψ) (P : Part up i ψ) (L : ℝ)
    (s : ∀ x, ψ x ≠ 0 → L + 1 ≤ ‖x i‖ ∧ ∀ j ≠ i, ‖x j‖ ≤ L) : E * ∫ x, ψ x ^ 2 ≤ (molecule N up nu).energy ψ := by
  have ts : tsupport ψ ⊆ {x | L + 1 ≤ ‖x i‖ ∧ ∀ j ≠ i, ‖x j‖ ≤ L} := closure_minimal s (by
    --> ⊢ IsClosed {x | L + 1 ≤ ‖x i‖ ∧ ∀ (j : Fin N), j ≠ i → ‖x j‖ ≤ L}
    simp only [setOf_and, setOf_forall]
    --> ⊢ IsClosed ({a | L + 1 ≤ ‖a i‖} ∩ ⋂ i_1, ⋂ (_ : i_1 ≠ i), {x | ‖x i_1‖ ≤ L})
    exact (isClosed_le (by fun_prop) (by fun_prop)).inter (isClosed_iInter fun j => isClosed_iInter fun _ => isClosed_le (by fun_prop) (by fun_prop)))
  have w := Weight.molecule (N := N) up nu
  --> w : Weight (molecule N up nu).potential
  have v := hE.admits w ((smoothable_pauli up).admits (trial_antisym up t) (pauli_antisym up ψ))
  --> v : E * ∫ (x : Config N), antisym up ψ x ^ 2 ≤ (molecule N up nu).energy (antisym up ψ)
  simp only [sq, ← form_self] at v ⊢
  --> v : E * ∫ (x : Config N), antisym up ψ x * antisym up ψ x ≤ form (molecule N up nu) (antisym up ψ) (antisym up ψ)
  --> ⊢ E * ∫ (x : Config N), ψ x * ψ x ≤ form (molecule N up nu) ψ ψ
  rw [integral_antisym t.memLp t.memLp, form_antisym w (fun _ _ => rfl) (fun _ _ => molecule_potential_comp _ _ _) t t] at v
  --> v : E * (↑(qm_perms N up) * ∑ p ∈ Finset.range (qm_perms N up), qm_perm_sign N up p * ∫ (x : Config N), ψ x * ψ (x ∘ ⇑(Equiv.symm (spinPerm N up p)))) ≤ ↑(qm_perms N up) * ∑ p ∈ Finset.range (qm_perms N up), qm_perm_sign N up p * form (molecule N up nu) ψ fun x => ψ (x ∘ ⇑(Equiv.symm (spinPerm N up p)))
  have k (p) : qm_perm_sign N up p * (∫ x, ψ x * ψ (x ∘ (spinPerm N up p).symm)) = (if spinPerm N up p i = i then 1 else 0) * (∫ x, ψ x * ψ x) ∧
      qm_perm_sign N up p * form (molecule N up nu) ψ (fun x => ψ (x ∘ (spinPerm N up p).symm)) = (if spinPerm N up p i = i then 1 else 0) * form (molecule N up nu) ψ ψ := by
    split_ifs with h
    --> h : (spinPerm N up p) i = i
    --> ⊢ … = 1 * ∫ (x : Config N), ψ x * ψ x ∧ … = 1 * form (molecule N up nu) ψ ψ
    · have e (x) : qm_perm_sign N up p * ψ (x ∘ (spinPerm N up p).symm) = ψ x := by rw [← P p h]; /-> ⊢ ψ ((x ∘ ⇑(Equiv.symm (spinPerm N up p))) ∘ ⇑(spinPerm N up p)) = ψ x -/ simp [comp_def]
      rw [← integral_const_mul, form_comm, ← form_const_mul]
      --> ⊢ ∫ (a : Config N), qm_perm_sign N up p * (ψ a * ψ (a ∘ ⇑(Equiv.symm (spinPerm N up p)))) = 1 * ∫ (x : Config N), ψ x * ψ x ∧ form (molecule N up nu) (fun x => qm_perm_sign N up p * …) ψ = 1 * form (molecule N up nu) ψ ψ
      simp only [mul_left_comm (qm_perm_sign _ _ _), e, one_mul, and_self]
    --> h : ¬(spinPerm N up p) i = i
    --> ⊢ … = 0 * ∫ (x : Config N), ψ x * ψ x ∧ … = 0 * form (molecule N up nu) ψ ψ
    generalize spinPerm N up p = σ at h
    --> σ : Equiv.Perm (Fin N);  h : ¬σ i = i
    --> ⊢ qm_perm_sign N up p * ∫ (x : Config N), ψ x * ψ (x ∘ ⇑(Equiv.symm σ)) = 0 * ∫ (x : Config N), ψ x * ψ x ∧ (qm_perm_sign N up p * form (molecule N up nu) ψ fun x => ψ (x ∘ ⇑(Equiv.symm σ))) = 0 * form (molecule N up nu) ψ ψ
    have d (x) : x ∉ tsupport ψ ∨ x ∉ tsupport fun x : Config N => ψ (x ∘ σ.symm) := by
      refine imp_iff_not_or.1 fun a b => ?_
      --> a : x ∈ tsupport ψ;  b : x ∈ tsupport fun x => ψ (x ∘ ⇑(Equiv.symm σ))  ⊢ False
      have b := ts (tsupport_comp_subset_preimage ψ (f := fun x : Config N => x ∘ σ.symm) (by unfold Function.comp; fun_prop) b)
      --> b : (fun x => x ∘ ⇑(Equiv.symm σ)) x ∈ {x | L + 1 ≤ ‖x i‖ ∧ ∀ (j : Fin N), j ≠ i → ‖x j‖ ≤ L}
      have := b.2 _ h
      --> this : ‖(fun x => x ∘ ⇑(Equiv.symm σ)) x (σ i)‖ ≤ L
      simp at this; /-> this : ‖x i‖ ≤ L -/ linarith [(ts a).1]
    have a (x) : ψ x * ψ (x ∘ σ.symm) = 0 := mul_eq_zero.2 ((d x).imp image_eq_zero_of_notMem_tsupport fun h => by have := image_eq_zero_of_notMem_tsupport h; /-> x : Config N;  h : x ∉ tsupport fun x => ψ (x ∘ ⇑(Equiv.symm σ));  this : ψ (x ∘ ⇑(Equiv.symm σ)) = 0  ⊢ ψ (x ∘ ⇑(Equiv.symm σ)) = 0 -/ exact this)
    have b (v x) : pd v ψ x * pd v (fun x : Config N => ψ (x ∘ σ.symm)) x = 0 := mul_eq_zero.2 ((d x).imp (pd0 · v) (pd0 · v))
    simp [form, a, b]
  simp only [k, ← Finset.sum_mul] at v
  --> v : E * (↑(qm_perms N up) * ((∑ i_1 ∈ Finset.range (qm_perms N up), if (spinPerm N up i_1) i = i then 1 else 0) * ∫ (x : Config N), ψ x * ψ x)) ≤ ↑(qm_perms N up) * ((∑ i_1 ∈ Finset.range (qm_perms N up), if (spinPerm N up i_1) i = i then 1 else 0) * form (molecule N up nu) ψ ψ)
  obtain ⟨p, hp, e⟩ := Antisymmetry.perm_surjective (N := N) (up := up) le_rfl (σ := 1) (by simp [Antisymmetry.Keeps])
  --> p : ℕ;  hp : p < qm_perms N up;  e : Antisymmetry.perm N up N p = 1
  have a : (0:ℝ) < qm_perms N up := Nat.cast_pos.2 (by omega)
  have b : (0:ℝ) < ∑ p ∈ Finset.range (qm_perms N up), if spinPerm N up p i = i then 1 else 0 :=
    Finset.sum_pos' (fun _ _ => by positivity) ⟨p, by simpa, by simp [spinPerm, e]⟩
  exact le_of_mul_le_mul_left (by linarith) (mul_pos a b)
def ed (up : ℕ) (nu : List (ℝ × Space)) (E : ℝ) (ψ : Config N → ℝ) (x : Config N) : ℝ :=
  ∑ i, gradSqOf i ψ x / 2 + ((molecule N up nu).potential x - E) * ψ x ^ 2
theorem ed_has (up nu E) {ψ : Config N → ℝ} (t : Trial ψ) : Has (ed up nu E ψ) ((molecule N up nu).energy ψ - E * ∫ x, ψ x ^ 2) :=
  ((Has.of (by fun_prop)).sub ((Has.of (by fun_prop)).mul E)).eq fun x => by
    --> ⊢ kinetic (molecule N up nu).mass ψ x + (molecule N up nu).potential x * ψ x ^ 2 - E * ψ x ^ 2 = ed up nu E ψ x
    simp only [ed, kinetic_eq, show ∀ i, (molecule N up nu).mass i = 1 from fun _ => rfl, mul_one]; /-> ⊢ ∑ x_1, gradSqOf x_1 ψ x / 2 + … - E * ψ x ^ 2 = ∑ i, gradSqOf i ψ x / 2 + ((molecule N up nu).potential x - E) * ψ x ^ 2 -/ ring
theorem ion {nu E} (hE : AtLeast (molecule N up nu) E) (V0 : ∀ y, 0 ≤ Vn nu y) {i} {ψ : Config N → ℝ} (h : C1 ψ) (P : Part up i ψ) :
    0 ≤ ∫ x, (ed up nu E ψ x - gradSqOf i ψ x / 2 + Vn nu (x i) * ψ x ^ 2) := by
  have t := h.trial
  --> t : Trial ψ
  obtain ⟨R, R0, hR⟩ := h.bd
  --> R : ℝ;  R0 : R > 0;  hR : ∀ (x : Config N), ψ x ≠ 0 → ‖x‖ ≤ R
  have key (s : ℝ) (s0 : 0 < s) : 0 ≤ (∫ x, (ed up nu E ψ x - gradSqOf i ψ x / 2 + Vn nu (x i) * ψ x ^ 2)) + s^2/2 * (∫ x, gradSqOf i ψ x) +
      (∑ a : Fin N, ∑ _b ∈ Finset.Iio a, s) * ∫ x, ψ x ^ 2 := by
    obtain ⟨L, hL⟩ : ∃ L : Config N ≃L[ℝ] Config N, ∀ x j, L x j = (if j = i then s else 1) • x j :=
      ⟨(LinearEquiv.piCongrRight fun j => LinearEquiv.smulOfNeZero ℝ Space (if j = i then s else 1) (by split_ifs <;> positivity)).toContinuousLinearEquiv, fun _ _ => rfl⟩
    obtain ⟨a, ha⟩ := exists_norm_eq Space (c := R + s * (R + 1 + 1/s)) (by positivity)
    --> a : Space;  ha : ‖a‖ = R + s * (R + 1 + 1 / s)
    obtain ⟨c, c0, hc⟩ := lin_int L (Pi.single i a)
    --> c : ℝ;  c0 : c > 0
    --> hc : ∀ (g : Config N → ℝ), ∫ (x : Config N), g (L x + Pi.single i a) = c * ∫ (y : Config N), g y
    have e (x) : L x + Pi.single i a = update x i (s • x i + a) := by funext j; /-> j : Fin N  ⊢ (L x + Pi.single i a) j = update x i (s • x i + a) j -/ by_cases j = i <;> simp [*]
    have sp (x) (hx : ψ (L x + Pi.single i a) ≠ 0) : R + 1 + 1/s ≤ ‖x i‖ ∧ ∀ j ≠ i, ‖x j‖ ≤ R := by
      have b (j) := (norm_le_pi_norm _ j).trans (hR _ hx)
      --> b : ∀ (j : Fin N), ‖(L x + Pi.single i a) j‖ ≤ R
      rw [e] at b
      --> b : ∀ (j : Fin N), ‖update x i (s • x i + a) j‖ ≤ R
      refine ⟨?_, fun j n => by simpa [n] using b j⟩
      --> ⊢ R + 1 + 1 / s ≤ ‖x i‖
      have b := b i; rw [update_self, add_comm] at b
      --> b : ‖a + s • x i‖ ≤ R
      have := norm_sub_le_norm_add a (s • x i)
      --> this : ‖a‖ - ‖s • x i‖ ≤ ‖a + s • x i‖
      rw [norm_smul, norm_of_nonneg s0.le] at this
      --> this : ‖a‖ - s * ‖x i‖ ≤ ‖a + s • x i‖
      exact le_of_mul_le_mul_left (by linarith) s0
    have t' := (h.aff L (Pi.single i a)).trial
    --> t' : Trial fun x => ψ (L x + Pi.single i a)
    have v := far hE (i := i) t' (fun p hp x => by
      --> p : ℕ;  hp : (spinPerm N up p) i = i;  x : Fin N → Space
      --> ⊢ ψ (L (x ∘ ⇑(spinPerm N up p)) + Pi.single i a) = qm_perm_sign N up p * ψ (L x + Pi.single i a)
      simp only [e, ← P p hp]; congr 1; funext j
      --> j : Fin N
      --> ⊢ update (x ∘ ⇑(spinPerm N up p)) i (s • (x ∘ ⇑(spinPerm N up p)) i + a) j = (update x i (s • x i + a) ∘ ⇑(spinPerm N up p)) j
      have : spinPerm N up p j = i ↔ j = i := (spinPerm N up p).injective.eq_iff' hp
      simp [update_apply, this, hp]) R fun x hx => ⟨by linarith [(sp x hx).1, one_div_pos.2 s0], (sp x hx).2⟩
    --> v : E * ∫ (x : Config N), ψ (L x + Pi.single i a) ^ 2 ≤ (molecule N up nu).energy fun x => ψ (L x + Pi.single i a)
    rw [← (((Has.of (by unfold ed; fun_prop)).add ((Has.of (by fun_prop)).mul _)).add ((Has.of (by fun_prop)).mul _)).2]
    --> ⊢ 0 ≤ ∫ (x : Config N), (fun x => … + s ^ 2 / 2 * gradSqOf i ψ x + (∑ a, ∑ _b < a, s) * ψ x ^ 2) x
    refine nonneg_of_mul_nonneg_right ?_ c0
    --> ⊢ 0 ≤ c * ∫ (x : Config N), (fun x => ed up nu E ψ x - gradSqOf i ψ x / 2 + Vn nu (x i) * ψ x ^ 2 + s ^ 2 / 2 * gradSqOf i ψ x + (∑ a, ∑ _b < a, s) * ψ x ^ 2) x
    rw [← hc]
    --> ⊢ 0 ≤ ∫ (x : Config N), ed up nu E ψ (L x + Pi.single i a) - gradSqOf i ψ (L x + Pi.single i a) / 2 + Vn nu ((L x + Pi.single i a) i) * ψ (L x + Pi.single i a) ^ 2 + s ^ 2 / 2 * gradSqOf i ψ (L x + Pi.single i a) + (∑ a, ∑ _b < a, s) * ψ (L x + Pi.single i a) ^ 2
    by_contra n
    --> n : ¬0 ≤ ∫ (x : Config N), ed up nu E ψ (L x + Pi.single i a) - gradSqOf i ψ (L x + Pi.single i a) / 2 + Vn nu ((L x + Pi.single i a) i) * ψ (L x + Pi.single i a) ^ 2 + s ^ 2 / 2 * gradSqOf i ψ (L x + Pi.single i a) + (∑ a, ∑ _b < a, s) * ψ (L x + Pi.single i a) ^ 2
    --> ⊢ False
    refine n ((sub_nonneg.2 v).trans ((ed_has up nu E t').le (.of (.of_integral_ne_zero (not_le.1 n).ne)) fun x => ?_))
    --> x : Config N
    --> ⊢ ed up nu E (fun x => ψ (L x + Pi.single i a)) x ≤ ed up nu E ψ (L x + Pi.single i a) - gradSqOf i ψ (L x + Pi.single i a) / 2 + Vn nu ((L x + Pi.single i a) i) * ψ (L x + Pi.single i a) ^ 2 + s ^ 2 / 2 * gradSqOf i ψ (L x + Pi.single i a) + (∑ a, ∑ _b < a, s) * ψ (L x + Pi.single i a) ^ 2
    have g (j) : gradSqOf j (fun x => ψ (L x + Pi.single i a)) x / 2 = gradSqOf j ψ (L x + Pi.single i a) / 2 + if j = i then (s^2-1)/2 * gradSqOf j ψ (L x + Pi.single i a) else 0 := by
      have l (k) : L (unitOf j k) = (if j = i then s else 1) • unitOf j k := by
        funext m; rw [hL, Pi.smul_apply]; /-> m : Fin N  ⊢ (if m = i then s else 1) • unitOf j k m = (if j = i then s else 1) • unitOf j k m -/ by_cases z : m = j <;> simp [unitOf, z]
      simp only [gradSqOf, pd_affine, l, pd_sm, Fin.sum_univ_three]; split_ifs <;> ring
    simp only [ed, g, Finset.sum_add_distrib, Finset.sum_ite_eq', Finset.mem_univ, if_true]
    --> ⊢ ∑ x_1, gradSqOf x_1 ψ (L x + Pi.single i a) / 2 + (s ^ 2 - 1) / 2 * gradSqOf i ψ (L x + Pi.single i a) + ((molecule N up nu).potential x - E) * ψ (L x + Pi.single i a) ^ 2 ≤ ∑ i_1, gradSqOf i_1 ψ (L x + Pi.single i a) / 2 + ((molecule N up nu).potential (L x + Pi.single i a) - E) * ψ (L x + Pi.single i a) ^ 2 - … + … + … + …
    by_cases z : ψ (L x + Pi.single i a) = 0
    --> z : ψ (L x + Pi.single i a) = 0
    · rw [z]; /-> ⊢ … + … * 0 ^ 2 ≤ … + … * 0 ^ 2 - … + Vn nu ((L x + Pi.single i a) i) * 0 ^ 2 + … + (∑ a, ∑ _b < a, s) * 0 ^ 2 -/ linarith
    --> z : ¬ψ (L x + Pi.single i a) = 0
    have sp := sp x z
    --> sp : R + 1 + 1 / s ≤ ‖x i‖ ∧ ∀ (j : Fin N), j ≠ i → ‖x j‖ ≤ R
    rw [e]; generalize s • x i + a = y
    --> y : Space
    --> ⊢ ∑ x_1, gradSqOf x_1 ψ (update x i y) / 2 + (s ^ 2 - 1) / 2 * gradSqOf i ψ (update x i y) + … * ψ (update x i y) ^ 2 ≤ ∑ i_1, gradSqOf i_1 ψ (update x i y) / 2 + ((molecule N up nu).potential (update x i y) - E) * ψ (update x i y) ^ 2 - gradSqOf i ψ (update x i y) / 2 + Vn nu (update x i y i) * ψ (update x i y) ^ 2 + s ^ 2 / 2 * gradSqOf i ψ (update x i y) + (∑ a, ∑ _b < a, s) * ψ (update x i y) ^ 2
    have f (j) (n : j ≠ i) : 1 / ‖x i - x j‖ ≤ s :=
      (one_div_le_one_div_of_le (one_div_pos.2 s0) (by linarith [sp.1, sp.2 j n, norm_sub_norm_le (x i) (x j)])).trans (by simp)
    have p1 : ∑ a, ∑ b ∈ Finset.Iio a, 1 / ‖x a - x b‖ ≤ ∑ a, ∑ b ∈ Finset.Iio a, (1 / ‖update x i y a - update x i y b‖ + s) := by
      refine Finset.sum_le_sum fun a _ => Finset.sum_le_sum fun b hb => ?_
      --> ha : ‖a✝‖ = R + s * (R + 1 + 1 / s)
      --> hc : ∀ (g : Config N → ℝ), ∫ (x : Config N), g (L x + Pi.single i a✝) = c * ∫ (y : Config N), g y
      --> e : ∀ (x : Config N), L x + Pi.single i a✝ = update x i (s • x i + a✝)
      --> sp✝ : ∀ (x : Config N), ψ (L x + Pi.single i a✝) ≠ 0 → R + 1 + 1 / s ≤ ‖x i‖ ∧ ∀ (j : Fin N), j ≠ i → ‖x j‖ ≤ R
      --> t' : Trial fun x => ψ (L x + Pi.single i a✝)
      --> v : E * ∫ (x : Config N), ψ (L x + Pi.single i a✝) ^ 2 ≤ (molecule N up nu).energy fun x => ψ (L x + Pi.single i a✝)
      --> n : ¬0 ≤ ∫ (x : Config N), ed up nu E ψ (L x + Pi.single i a✝) - gradSqOf i ψ (L x + Pi.single i a✝) / 2 + Vn nu ((L x + Pi.single i a✝) i) * ψ (L x + Pi.single i a✝) ^ 2 + s ^ 2 / 2 * gradSqOf i ψ (L x + Pi.single i a✝) + (∑ a, ∑ _b < a, s) * ψ (L x + Pi.single i a✝) ^ 2
      --> g : ∀ (j : Fin N), gradSqOf j (fun x => ψ (L x + Pi.single i a✝)) x / 2 = gradSqOf j ψ (L x + Pi.single i a✝) / 2 + if j = i then (s ^ 2 - 1) / 2 * gradSqOf j ψ (L x + Pi.single i a✝) else 0
      --> z : ¬ψ (L x + Pi.single i a✝) = 0;  a : Fin N;  x✝ : a ∈ Finset.univ;  b : Fin N
      --> hb : b ∈ Finset.Iio a  ⊢ 1 / ‖x a - x b‖ ≤ 1 / ‖update x i y a - update x i y b‖ + s
      have nb := (Finset.mem_Iio.1 hb).ne
      --> nb : b ≠ a
      by_cases ai : a = i
      --> ai : a = i
      · subst ai; exact le_add_of_nonneg_of_le (by positivity) (f b nb)
      --> ai : ¬a = i
      by_cases bi : b = i
      --> bi : b = i
      · subst bi; rw [norm_sub_rev]; exact le_add_of_nonneg_of_le (by positivity) (f a ai)
      --> bi : ¬b = i
      simp [ai, bi, s0.le]
    have p2 : ∑ j, Vn nu (update x i y j) ≤ ∑ j, (Vn nu (x j) + if j = i then Vn nu y else 0) :=
      Finset.sum_le_sum fun j _ => by by_cases z : j = i <;> simp [z, V0]
    simp only [molecule, coulomb, Vn, Finset.sum_add_distrib, Finset.sum_sub_distrib, Finset.sum_ite_eq', Finset.mem_univ, if_true, update_self] at p1 p2 ⊢
    --> p1 : ∑ a, ∑ b < a, 1 / ‖x a - x b‖ ≤ ∑ x_1, ∑ x_2 < x_1, 1 / ‖update x i y x_1 - update x i y x_2‖ + ∑ x, ∑ x < x, s
    --> p2 : ∑ j, (List.map (fun n => n.1 / ‖update x i y j - n.2‖) nu).sum ≤ ∑ x_1, (List.map (fun n => n.1 / ‖x x_1 - n.2‖) nu).sum + (List.map (fun n => n.1 / ‖y - n.2‖) nu).sum
    --> ⊢ (long)
    linear_combination ψ (update x i y) ^ 2 * (p1 + p2)
  have := ge_of_tendsto (x := 𝓝[>] (0:ℝ)) ((Continuous.tendsto (by fun_prop) 0).mono_left nhdsWithin_le_nhds) (eventually_nhdsWithin_of_forall key)
  --> this : 0 ≤ ((∫ (x : Config N), ed up nu E ψ x - gradSqOf i ψ x / 2 + Vn nu (x i) * ψ x ^ 2) + 0 ^ 2 / 2 * ∫ (x : Config N), gradSqOf i ψ x) + (∑ a, ∑ _b < a, 0) * ∫ (x : Config N), ψ x ^ 2
  simpa using this
theorem pd_gφ {g : Space → ℝ} {φ : Config N → ℝ} (hg : Differentiable ℝ g) (hφ : Differentiable ℝ φ) (i j k x) :
    pd (unitOf j k) (fun x => g (x i) * φ x) x = (if i = j then pd (unit k) g (x i) else 0) * φ x + g (x i) * pd (unitOf j k) φ x := by
  rw [pd_mul (by fun_prop) (hφ _), pd_particle _ _ _ (hg _)]
theorem subsol {nu E} (hE : AtLeast (molecule N up nu) E) (V0 : ∀ y, 0 ≤ Vn nu y) {φ : Config N → ℝ} (hφ : Test φ) (P : Pauli up φ)
    (n1 : ∫ x, φ x ^ 2 = 1) {g γ : Space → ℝ} (hg : C1 g) (hγ : C1 γ) (e : ∀ y, g y = γ y ^ 2) (g2 : ∀ k, Trial (pd (unit k) g))
    {s K : ℝ} (s0 : 0 ≤ s) (hs : ∀ x : Config N, s * ∑ i, g (x i) ≤ 1/2) (hK : ∀ y, gradSq g y ≤ K) :
    s * ∑ i, ∫ x, (g (x i) * (gradSqOf i φ x / 2) - (g (x i) * Vn nu (x i) + lap g (x i) / 4) * φ x ^ 2) ≤
      (molecule N up nu).energy φ - E + s^2 * (N * K) := by
  have tg := hg.trial
  --> tg : Trial g
  have dg := hg.df
  --> dg : Differentiable ℝ g
  have cg := hg.d
  --> cg : ContDiff ℝ 1 g
  have a (i : Fin N) : 0 ≤ ∫ x, g (x i) * (ed up nu E φ x - gradSqOf i φ x / 2 + Vn nu (x i) * φ x ^ 2) := by
    refine (ion hE V0 (i := i) ((tC1 hφ).mul (g := fun x => γ (x i)) (by have := hγ.d; fun_prop)) fun p hp x => by
      --> p : ℕ;  hp : (spinPerm N up p) i = i;  x : Fin N → Space
      --> ⊢ γ ((x ∘ ⇑(spinPerm N up p)) i) * φ (x ∘ ⇑(spinPerm N up p)) = qm_perm_sign N up p * (γ (x i) * φ x)
      simp only [comp_apply, hp, pauli_spinPerm P]; ring).trans_eq ?_
    --> ⊢ ∫ (x : Config N), ed up nu E (fun x => γ (x i) * φ x) x - gradSqOf i (fun x => γ (x i) * φ x) x / 2 + Vn nu (x i) * (γ (x i) * φ x) ^ 2 = …
    congr 1; ext x
    --> x : Config N
    --> ⊢ ed up nu E (fun x => γ (x i) * φ x) x - gradSqOf i (fun x => γ (x i) * φ x) x / 2 + Vn nu (x i) * (γ (x i) * φ x) ^ 2 = g (x i) * (ed up nu E φ x - gradSqOf i φ x / 2 + Vn nu (x i) * φ x ^ 2)
    simp only [ed, ← Finset.add_sum_erase _ _ (Finset.mem_univ i)]
    --> ⊢ … + ∑ i_1 ∈ Finset.univ.erase i, gradSqOf i_1 (fun x => γ (x i) * φ x) x / 2 + ((molecule N up nu).potential x - E) * (γ (x i) * φ x) ^ 2 - gradSqOf i (fun x => γ (x i) * φ x) x / 2 + Vn nu (x i) * (γ (x i) * φ x) ^ 2 = g (x i) * (gradSqOf i φ x / 2 + ∑ i ∈ Finset.univ.erase i, gradSqOf i φ x / 2 + ((molecule N up nu).potential x - E) * φ x ^ 2 - gradSqOf i φ x / 2 + Vn nu (x i) * φ x ^ 2)
    rw [Finset.sum_congr rfl (g := fun j => γ (x i) ^ 2 * (gradSqOf j φ x / 2)), ← Finset.mul_sum, e]; /-> ⊢ … + γ (x i) ^ 2 * … + … * (γ (x i) * φ x) ^ 2 - gradSqOf i (fun x => γ (x i) * φ x) x / 2 + Vn nu (x i) * (γ (x i) * φ x) ^ 2 = γ (x i) ^ 2 * (gradSqOf i φ x / 2 + ∑ i ∈ Finset.univ.erase i, gradSqOf i φ x / 2 + ((molecule N up nu).potential x - E) * φ x ^ 2 - gradSqOf i φ x / 2 + Vn nu (x i) * φ x ^ 2) -/ ring
    --> ⊢ ∀ x_1 ∈ Finset.univ.erase i, gradSqOf x_1 (fun x => γ (x i) * φ x) x / 2 = γ (x i) ^ 2 * (gradSqOf x_1 φ x / 2)
    intro j hj
    --> j : Fin N;  hj : j ∈ Finset.univ.erase i
    --> ⊢ gradSqOf j (fun x => γ (x i) * φ x) x / 2 = γ (x i) ^ 2 * (gradSqOf j φ x / 2)
    simp only [gradSqOf, pd_gφ hγ.df hφ.differentiable, if_neg (Finset.ne_of_mem_erase hj).symm, Fin.sum_univ_three]; /-> ⊢ ((0 * φ x + γ (x i) * pd (unitOf j 0) φ x) ^ 2 + (0 * φ x + γ (x i) * pd (unitOf j 1) φ x) ^ 2 + (0 * φ x + γ (x i) * pd (unitOf j 2) φ x) ^ 2) / 2 = γ (x i) ^ 2 * ((pd (unitOf j 0) φ x ^ 2 + pd (unitOf j 1) φ x ^ 2 + pd (unitOf j 2) φ x ^ 2) / 2) -/ ring
  have ib (i : Fin N) (k) : Has (fun x => pd (unit k) (pd (unit k) g) (x i) * φ x ^ 2 + pd (unit k) g (x i) * (2 * φ x * pd (unitOf i k) φ x)) 0 := by
    have t := g2 k
    --> t : Trial (pd (QM.unit k) g)
    generalize pd (unit k) g = f at t
    --> f : Space → ℝ;  t : Trial f
    --> ⊢ Has (fun x => pd (QM.unit k) f (x i) * φ x ^ 2 + f (x i) * (2 * φ x * pd (unitOf i k) φ x)) 0
    refine ⟨by fun_prop, ?_⟩
    --> ⊢ ∫ (x : Config N), … x = 0
    rw [← integral_pd (f := fun x : Config N => f (x i) * φ x ^ 2) (by fun_prop) (unitOf i k)]
    --> ⊢ … = ∫ (x : Config N), pd (unitOf i k) (fun x => f (x i) * φ x ^ 2) x
    refine integral_congr_ae ((ae_particle t.ae_differentiableAt i).mono fun x hx => ?_)
    --> x : Config N;  hx : DifferentiableAt ℝ f (x i)
    --> ⊢ (fun x => pd (QM.unit k) f (x i) * φ x ^ 2 + f (x i) * (2 * φ x * pd (unitOf i k) φ x)) x = pd (unitOf i k) (fun x => f (x i) * φ x ^ 2) x
    rw [pd_mul (f := fun x : Config N => f (x i)) (by fun_prop) (by fun_prop), pd_particle _ _ _ hx, pd_pow (hφ.differentiable _)]; /-> ⊢ … = (if i = i then pd (QM.unit k) f (x i) else 0) * φ x ^ 2 + f (x i) * (↑2 * φ x ^ (2 - 1) * pd (unitOf i k) φ x) -/ simp
  have ps (x : Config N) : 0 < 1 - s * ∑ i, g (x i) := by linarith [hs x]
  have cF : ContDiff ℝ 1 fun x : Config N => √(1 - s * ∑ i, g (x i)) := .sqrt (by fun_prop) fun x => (ps x).ne'
  have tF := ((tC1 hφ).mul cF).trial
  --> tF : Trial fun x => √(1 - s * ∑ i, g (x i)) * φ x
  have v := hE.admits (Weight.molecule _ _) ((smoothable_pauli up).admits tF fun i j n t x => by
    --> i j : Fin N;  n : i ≠ j;  t : ↑i < up ↔ ↑j < up;  x : Fin N → Space
    --> ⊢ √(1 - s * ∑ i_1, g ((x ∘ ⇑(Equiv.swap i j)) i_1)) * φ (x ∘ ⇑(Equiv.swap i j)) = -(√(1 - s * ∑ i, g (x i)) * φ x)
    simp only [P i j n t, comp_apply, Equiv.sum_comp _ fun i => g (x i)]; /-> ⊢ √(1 - s * ∑ i, g (x i)) * -φ x = -(√(1 - s * ∑ i, g (x i)) * φ x) -/ ring)
  --> v : E * ∫ (x : Config N), (√(1 - s * ∑ i, g (x i)) * φ x) ^ 2 ≤ (molecule N up nu).energy fun x => √(1 - s * ∑ i, g (x i)) * φ x
  have l := (ed_has up nu E tF).le ((ed_has up nu E hφ.trial).add (Has.sum .univ fun i : Fin N =>
    (Has.mul ⟨by fun_prop, n1⟩ (s^2*K)).sub ((((Has.of (f := fun x => g (x i) * (ed up nu E φ x - gradSqOf i φ x / 2 + Vn nu (x i) * φ x ^ 2)) (by unfold ed; fun_prop)).add
      (Has.of (f := fun x => g (x i) * (gradSqOf i φ x / 2) - (g (x i) * Vn nu (x i) + lap g (x i) / 4) * φ x ^ 2) (by unfold lap; fun_prop))).add ((Has.sum .univ (ib i)).mul (1/4))).mul s))) fun x => by
    --> x : Config N
    --> ⊢ ed up nu E (fun x => √(1 - s * ∑ i, g (x i)) * φ x) x ≤ ed up nu E φ x + ∑ i, (s ^ 2 * K * φ x ^ 2 - s * (g (x i) * (ed up nu E φ x - gradSqOf i φ x / 2 + Vn nu (x i) * φ x ^ 2) + (g (x i) * (gradSqOf i φ x / 2) - …) + 1 / 4 * ∑ i_1, (pd (QM.unit i_1) (pd (QM.unit i_1) g) (x i) * φ x ^ 2 + pd (QM.unit i_1) g (x i) * (2 * φ x * pd (unitOf i i_1) φ x))))
    have d (i k) := pd_mul (v := unitOf i k) (cF.differentiable (by simp) x) (hφ.differentiable x)
    --> d : ∀ (i : Fin N) (k : Fin 3), pd (unitOf i k) (fun y => √(1 - s * ∑ i, g (y i)) * φ y) x = pd (unitOf i k) (fun x => √(1 - s * ∑ i, g (x i))) x * φ x + √(1 - s * ∑ i, g (x i)) * pd (unitOf i k) φ x
    have d' (i k) := pd_comp (v := unitOf i k) (f := fun x : Config N => 1 - s * ∑ i, g (x i)) (hasDerivAt_sqrt (ps x).ne') (by fun_prop)
    --> d' : ∀ (i : Fin N) (k : Fin 3), pd (unitOf i k) (fun y => √(1 - s * ∑ i, g (y i))) x = 1 / (2 * √(1 - s * ∑ i, g (x i))) * pd (unitOf i k) (fun x => 1 - s * ∑ i, g (x i)) x
    have d2 (i k) : pd (unitOf i k) (fun x : Config N => 1 - s * ∑ i, g (x i)) x = -s * pd (unit k) g (x i) := by
      rw [pd_sub (by fun_prop) (by fun_prop), pd_const, pd_const_mul, pd_sum _ (by intros; /-> a✝ : i✝ ∈ Finset.univ  ⊢ DifferentiableAt ℝ (fun x => g (x i✝)) x -/ fun_prop)]
      --> ⊢ 0 - s * ∑ i_1, pd (unitOf i k) (fun x => g (x i_1)) x = -s * pd (QM.unit k) g (x i)
      simp [pd_particle _ _ _ (dg _)]
    simp only [d', d2] at d
    --> d : ∀ (i : Fin N) (k : Fin 3), … = 1 / (2 * √(1 - s * ∑ i, g (x i))) * (-s * pd (QM.unit k) g (x i)) * φ x + …
    have F2 := sq_sqrt (ps x).le
    --> F2 : √(1 - s * ∑ i, g (x i)) ^ 2 = 1 - s * ∑ i, g (x i)
    have F0 := sqrt_pos.2 (ps x)
    --> F0 : 0 < √(1 - s * ∑ i, g (x i))
    rw [ed]
    --> ⊢ ∑ i, gradSqOf i … x / 2 + ((molecule N up nu).potential x - E) * (√(1 - s * ∑ i, g (x i)) * φ x) ^ 2 ≤ …
    generalize (fun y : Config N => √(1 - s * ∑ i, g (y i)) * φ y) = ψ at d ⊢
    --> ψ : Config N → ℝ;  d : ∀ (i : Fin N) (k : Fin 3), pd (unitOf i k) ψ x = …
    --> ⊢ ∑ i, gradSqOf i ψ x / 2 + … ≤ …
    generalize √(1 - s * ∑ i, g (x i)) = F at d F2 F0 ⊢
    --> F : ℝ
    --> d : ∀ (i : Fin N) (k : Fin 3), pd (unitOf i k) ψ x = 1 / (2 * F) * (-s * pd (QM.unit k) g (x i)) * φ x + F * pd (unitOf i k) φ x
    --> F2 : F ^ 2 = 1 - s * ∑ i, g (x i);  F0 : 0 < F  ⊢ ∑ i, gradSqOf i ψ x / 2 + … * (F * φ x) ^ 2 ≤ …
    have k (i) : gradSqOf i ψ x / 2 ≤ F^2 * (gradSqOf i φ x / 2) + s^2 * K * φ x ^ 2 - s / 2 * φ x * ∑ k, pd (unit k) g (x i) * pd (unitOf i k) φ x := by
      have : gradSq g (x i) / (8 * F^2) ≤ K := (div_le_self (by unfold gradSq; positivity) (by linarith [hs x])).trans (hK _)
      grw [← this]; simp only [gradSqOf, gradSq, d, Fin.sum_univ_three]; apply le_of_eq; field_simp; ring
    have e : ed up nu E φ x = F^2 * ∑ i, gradSqOf i φ x / 2 + s * ed up nu E φ x * ∑ i, g (x i) + ((molecule N up nu).potential x - E) * (F * φ x)^2 := by
      rw [mul_pow, F2, ed]; /-> ⊢ ∑ i, gradSqOf i φ x / 2 + … * φ x ^ 2 = (1 - s * ∑ i, g (x i)) * ∑ i, gradSqOf i φ x / 2 + s * (∑ i, gradSqOf i φ x / 2 + ((molecule N up nu).potential x - E) * φ x ^ 2) * ∑ i, g (x i) + ((molecule N up nu).potential x - E) * ((1 - s * ∑ i, g (x i)) * φ x ^ 2) -/ ring
    generalize ed up nu E φ x = D at e ⊢
    --> D : ℝ;  e : D = F ^ 2 * ∑ i, gradSqOf i φ x / 2 + s * D * ∑ i, g (x i) + …
    --> ⊢ … ≤ D + ∑ i, (s ^ 2 * K * φ x ^ 2 - s * (g (x i) * (D - gradSqOf i φ x / 2 + Vn nu (x i) * φ x ^ 2) + … + …))
    nth_rw 1 [e]
    --> ⊢ … ≤ F ^ 2 * ∑ i, gradSqOf i φ x / 2 + s * D * ∑ i, g (x i) + ((molecule N up nu).potential x - E) * (F * φ x) ^ 2 + …
    rw [add_right_comm, add_le_add_iff_right, Finset.mul_sum, Finset.mul_sum, ← Finset.sum_add_distrib, ← Finset.sum_add_distrib]
    --> ⊢ ∑ i, gradSqOf i ψ x / 2 ≤ ∑ x_1, (F ^ 2 * (gradSqOf x_1 φ x / 2) + s * D * g (x x_1) + (s ^ 2 * K * φ x ^ 2 - s * (g (x x_1) * (D - gradSqOf x_1 φ x / 2 + Vn nu (x x_1) * φ x ^ 2) + (g (x x_1) * (gradSqOf x_1 φ x / 2) - (g (x x_1) * Vn nu (x x_1) + lap g (x x_1) / 4) * φ x ^ 2) + 1 / 4 * ∑ i, (pd (QM.unit i) (pd (QM.unit i) g) (x x_1) * φ x ^ 2 + pd (QM.unit i) g (x x_1) * (2 * φ x * pd (unitOf x_1 i) φ x)))))
    refine Finset.sum_le_sum fun i _ => (k i).trans_eq ?_
    --> i : Fin N;  x✝ : i ∈ Finset.univ  ⊢ (long)
    simp only [lap, Fin.sum_univ_three]; ring
  simp only [n1, Finset.sum_const_zero, mul_zero, add_zero, Finset.sum_sub_distrib, Finset.sum_const, Finset.card_fin, nsmul_eq_mul, ← Finset.mul_sum, Finset.sum_add_distrib] at l
  linarith [mul_nonneg s0 (Finset.sum_nonneg (s := .univ) fun i _ => a i)]
end Z
end
end

-- Module Sta
section
noncomputable section
namespace Z
open QM Real Set Filter Topology Function
structure Wf where
  φ : Config 16 → ℝ
  t : Test φ
  P : Pauli 8 φ
  n1 : ∫ x, φ x ^ 2 = 1
abbrev nuc (h n o : Space) : List (ℝ × Space) := [(1,h),(7,n),(8,o)]
def VH (h n o : Space) : ℝ := 7 / ‖h - n‖ + 8 / ‖h - o‖
theorem molV (h n o x) : (molecule 16 8 (nuc h n o)).potential x = ∑ i, (∑ j ∈ Finset.Iio i, 1 / ‖x i - x j‖ - (1 / ‖x i - h‖ + 7 / ‖x i - n‖ + 8 / ‖x i - o‖)) + VH h n o + 56 / ‖n - o‖ := by
  norm_num [molecule, coulomb, nuclearRepulsion, VH, add_assoc]
namespace Wf
variable (f : Wf)
def T : ℝ := ∑ i, 1/2 * ∫ x, gradSqOf i f.φ x
def A (c : Space) : ℝ := ∑ i, ∫ x, 1 / ‖x i - c‖ * f.φ x ^ 2
def ee : ℝ := ∑ i, ∑ j ∈ Finset.Iio i, ∫ x, 1 / ‖x i - x j‖ * f.φ x ^ 2
theorem hT : Has (fun x => ∑ i, 1/2 * gradSqOf i f.φ x) f.T := have := f.t; .sum _ fun _ => .mul (.of (by fun_prop)) _
theorem hA (c) : Has (fun x => ∑ i, 1 / ‖x i - c‖ * f.φ x ^ 2) (f.A c) := have := f.t; .sum _ fun _ => .of (by fun_prop)
theorem he : Has (fun x => ∑ i, ∑ j ∈ Finset.Iio i, 1 / ‖x i - x j‖ * f.φ x ^ 2) f.ee := have := f.t; .sum _ fun _ => .sum _ fun _ => .of (by fun_prop)
theorem hN : Has (fun x => f.φ x ^ 2) 1 := have := f.t; ⟨by fun_prop, f.n1⟩
def V (h n o : Space) : ℝ := f.ee - f.A h - 7 * f.A n - 8 * f.A o + (VH h n o + 56 / ‖n - o‖) * 1
theorem hV (h n o) : Has (fun x => (molecule 16 8 (nuc h n o)).potential x * f.φ x ^ 2) (f.V h n o) :=
  ((((f.he.sub (f.hA h)).sub ((f.hA n).mul 7)).sub ((f.hA o).mul 8)).add (f.hN.mul _)).eq fun x => by
    --> ⊢ ∑ i, ∑ j < i, 1 / ‖x i - x j‖ * f.φ x ^ 2 - ∑ i, 1 / ‖x i - h‖ * f.φ x ^ 2 - 7 * ∑ i, 1 / ‖x i - n‖ * f.φ x ^ 2 - 8 * ∑ i, 1 / ‖x i - o‖ * f.φ x ^ 2 + (VH h n o + 56 / ‖n - o‖) * f.φ x ^ 2 = (molecule 16 8 (nuc h n o)).potential x * f.φ x ^ 2
    simp only [molV, Finset.sum_sub_distrib, Finset.sum_add_distrib, div_eq_mul_inv, ← Finset.sum_mul, ← Finset.mul_sum]; /-> ⊢ (1 * ∑ i, ∑ i_1 < i, ‖x i - x i_1‖⁻¹) * f.φ x ^ 2 - (1 * ∑ i, ‖x i - h‖⁻¹) * f.φ x ^ 2 - 7 * ((1 * ∑ i, ‖x i - n‖⁻¹) * f.φ x ^ 2) - 8 * ((1 * ∑ i, ‖x i - o‖⁻¹) * f.φ x ^ 2) + (VH h n o + 56 * ‖n - o‖⁻¹) * f.φ x ^ 2 = (1 * ∑ i, ∑ i_1 < i, ‖x i - x i_1‖⁻¹ - (1 * ∑ i, ‖x i - h‖⁻¹ + 7 * ∑ i, ‖x i - n‖⁻¹ + 8 * ∑ i, ‖x i - o‖⁻¹) + VH h n o + 56 * ‖n - o‖⁻¹) * f.φ x ^ 2 -/ ring
theorem en (h n o) : (molecule 16 8 (nuc h n o)).energy f.φ = f.T + f.V h n o :=
  ((f.hT.add (f.hV h n o)).eq fun x => by simp [kinetic_eq, molecule, div_eq_inv_mul]).2
theorem T0 : 0 ≤ f.T := by unfold T gradSqOf; /-> ⊢ 0 ≤ ∑ i, 1 / 2 * ∫ (x : Config 16), ∑ k, pd (unitOf i k) f.φ x ^ 2 -/ positivity
theorem A0 (c) : 0 ≤ f.A c := by unfold A; /-> ⊢ 0 ≤ ∑ i, ∫ (x : Config 16), 1 / ‖x i - c‖ * f.φ x ^ 2 -/ positivity
theorem scale {s : ℝ} (s0 : 0 < s) : ∃ g : Wf, g.T = s^2 * f.T ∧ g.ee = s * f.ee ∧ ∀ c, g.A (s⁻¹ • c) = s * f.A c := by
  have S := similarity (N := 16) (.refl ℝ Space) 0 s0
  simp only [LinearIsometryEquiv.coe_refl, id, add_zero] at S
  --> S : ∀ (ψ : Config 16 → ℝ), (∫ (x : Config 16), ψ fun i => s • x i) = (∫ (x : Config 16), ψ x) / s ^ (16 * 3) ∧ (Test ψ → Test fun x => ψ fun i => s • x i) ∧ ∀ (j : Fin 16) (x : Config 16), gradSqOf j (fun x => ψ fun i => s • x i) x = s ^ 2 * gradSqOf j ψ fun i => s • x i
  have I (F : Config 16 → ℝ) (c : ℝ) {G : Config 16 → ℝ} (e : ∀ x, G x = c * s^48 * F fun i => s • x i) : ∫ x, G x = c * ∫ x, F x := by
    simp only [e, integral_const_mul, (S F).1]; norm_num; /-> ⊢ c * s ^ 48 * ((∫ (x : Config 16), F x) / s ^ 48) = c * ∫ (x : Config 16), F x -/ field_simp
  have n (a b : Space) : 1 / ‖a - b‖ = s * (1 / ‖s • a - s • b‖) := by
    rw [← smul_sub, norm_smul, norm_of_nonneg s0.le]; /-> ⊢ 1 / ‖a - b‖ = s * (1 / (s * ‖a - b‖)) -/ field_simp
  refine ⟨⟨fun x => s^24 * f.φ fun i => s • x i, ((S _).2.1 f.t).const_mul _, fun i j a b x => ?_,
    (I (f.φ · ^ 2) 1 fun x => by ring).trans (by simp [f.n1])⟩, ?_, ?_, fun c => ?_⟩
  --> i j : Fin 16;  a : i ≠ j;  b : ↑i < 8 ↔ ↑j < 8;  x : Fin 16 → Space
  --> ⊢ (fun x => s ^ 24 * f.φ fun i => s • x i) (x ∘ ⇑(Equiv.swap i j)) = -(fun x => s ^ 24 * f.φ fun i => s • x i) x
  · rw [← mul_neg, ← f.P i j a b]; /-> ⊢ … = s ^ 24 * f.φ ((fun i => s • x i) ∘ ⇑(Equiv.swap i j)) -/ rfl
  --> ⊢ { φ := fun x => s ^ 24 * f.φ fun i => s • x i, t := ⋯, P := ⋯, n1 := ⋯ }.T = s ^ 2 * f.T
  all_goals simp only [T, ee, A, Finset.mul_sum]; refine Finset.sum_congr rfl fun i _ => ?_
  --> i : Fin 16;  x✝ : i ∈ Finset.univ
  --> ⊢ 1 / 2 * ∫ (x : Config 16), gradSqOf i (fun x => s ^ 24 * f.φ fun i => s • x i) x = s ^ 2 * (1 / 2 * ∫ (x : Config 16), gradSqOf i f.φ x)
  · rw [I (gradSqOf i f.φ) (s^2) fun x => ?_]; /-> ⊢ 1 / 2 * (s ^ 2 * ∫ (x : Config 16), gradSqOf i f.φ x) = s ^ 2 * (1 / 2 * ∫ (x : Config 16), gradSqOf i f.φ x) -/ ring
    --> x : Config 16
    --> ⊢ gradSqOf i (fun x => s ^ 24 * f.φ fun i => s • x i) x = s ^ 2 * s ^ 48 * gradSqOf i f.φ fun i => s • x i
    have := (S f.φ).2.2 i x
    --> this : gradSqOf i (fun x => f.φ fun i => s • x i) x = s ^ 2 * gradSqOf i f.φ fun i => s • x i
    simp only [gradSqOf, pd_const_mul, Fin.sum_univ_three] at this ⊢
    --> this : pd (unitOf i 0) (fun x => f.φ fun i => s • x i) x ^ 2 + pd (unitOf i 1) (fun x => f.φ fun i => s • x i) x ^ 2 + pd (unitOf i 2) (fun x => f.φ fun i => s • x i) x ^ 2 = s ^ 2 * ((pd (unitOf i 0) f.φ fun i => s • x i) ^ 2 + (pd (unitOf i 1) f.φ fun i => s • x i) ^ 2 + (pd (unitOf i 2) f.φ fun i => s • x i) ^ 2)
    --> ⊢ (s ^ 24 * pd (unitOf i 0) (fun y => f.φ fun i => s • y i) x) ^ 2 + (s ^ 24 * pd (unitOf i 1) (fun y => f.φ fun i => s • y i) x) ^ 2 + (s ^ 24 * pd (unitOf i 2) (fun y => f.φ fun i => s • y i) x) ^ 2 = s ^ 2 * s ^ 48 * ((pd (unitOf i 0) f.φ fun i => s • x i) ^ 2 + (pd (unitOf i 1) f.φ fun i => s • x i) ^ 2 + (pd (unitOf i 2) f.φ fun i => s • x i) ^ 2)
    linear_combination s^48 * this
  --> i : Fin 16;  x✝ : i ∈ Finset.univ
  --> ⊢ ∑ x < i, ∫ (x_1 : Config 16), 1 / ‖x_1 i - x_1 x‖ * (s ^ 24 * f.φ fun i => s • x_1 i) ^ 2 = ∑ i_1 < i, s * ∫ (x : Config 16), 1 / ‖x i - x i_1‖ * f.φ x ^ 2
  · exact Finset.sum_congr rfl fun j _ => I _ _ fun x => by rw [n]; /-> j : Fin 16;  x✝ : j ∈ Finset.Iio i;  x : Config 16  ⊢ s * (1 / ‖s • x i - s • x j‖) * (s ^ 24 * f.φ fun i => s • x i) ^ 2 = s * s ^ 48 * (1 / ‖(fun i => s • x i) i - (fun i => s • x i) j‖ * (f.φ fun i => s • x i) ^ 2) -/ ring
  --> c : Space;  i : Fin 16;  x✝ : i ∈ Finset.univ
  --> ⊢ ∫ (x : Config 16), 1 / ‖x i - s⁻¹ • c‖ * (s ^ 24 * f.φ fun i => s • x i) ^ 2 = s * ∫ (x : Config 16), 1 / ‖x i - c‖ * f.φ x ^ 2
  · exact I _ _ fun x => by rw [n, smul_inv_smul₀ s0.ne']; /-> x : Config 16  ⊢ s * (1 / ‖s • x i - c‖) * (s ^ 24 * f.φ fun i => s • x i) ^ 2 = s * s ^ 48 * (1 / ‖(fun i => s • x i) i - c‖ * (f.φ fun i => s • x i) ^ 2) -/ ring
def Q (a : ℝ) (h n o : Space) : ℝ := ∑ i, ∫ x, (B 4 a h (x i) * (gradSqOf i f.φ x / 2) - (B 4 a h (x i) * Vn (nuc h n o) (x i) + lap (B 4 a h) (x i) / 4) * f.φ x ^ 2)
end Wf
def Ok (h n o : Space) : Prop := h ≠ n ∧ h ≠ o ∧ n ≠ o
def E0 : ℝ := bestClamped 16 8 [1,7,8] []
def Atom (Ea : ℝ) : Prop := ∀ (f : Wf) c, -Ea ≤ f.T + f.ee - 16 * f.A c
theorem E0_eq : E0 = sInf {E | ∃ h n o, Ok h n o ∧ E = (molecule 16 8 (nuc h n o)).groundEnergy} := by
  unfold E0 bestClamped; congr 1; ext E; constructor
  --> E : ℝ
  --> ⊢ E ∈ {E | ∃ free, List.map Prod.fst free = [1, 7, 8] ∧ (List.map Prod.snd (free ++ [])).Nodup ∧ E = (molecule 16 8 (free ++ [])).groundEnergy} → E ∈ …
  · rintro ⟨l, a, b, rfl⟩
    --> l : List (ℝ × Space);  a : List.map Prod.fst l = [1, 7, 8];  b : (List.map Prod.snd (l ++ [])).Nodup
    --> ⊢ (molecule 16 8 (l ++ [])).groundEnergy ∈ …
    obtain ⟨⟨_, h⟩, ⟨_, n⟩, ⟨_, o⟩, rfl⟩ := List.length_eq_three.1 (show l.length = 3 by simpa using congrArg List.length a)
    --> h n o : Space;  a : List.map Prod.fst [(fst✝², h), (fst✝¹, n), (fst✝, o)] = [1, 7, 8]
    --> b : (List.map Prod.snd ([(fst✝², h), (fst✝¹, n), (fst✝, o)] ++ [])).Nodup
    --> ⊢ (molecule 16 8 ([(fst✝², h), (fst✝¹, n), (fst✝, o)] ++ [])).groundEnergy ∈ …
    simp at a; obtain ⟨rfl, rfl, rfl⟩ := a
    --> b : (List.map Prod.snd ([(1, h), (7, n), (8, o)] ++ [])).Nodup
    --> ⊢ (molecule 16 8 ([(1, h), (7, n), (8, o)] ++ [])).groundEnergy ∈ …
    exact ⟨h, n, o, by simpa [Ok, and_assoc] using b, rfl⟩
  --> E : ℝ
  --> ⊢ E ∈ … → E ∈ {E | ∃ free, List.map Prod.fst free = [1, 7, 8] ∧ (List.map Prod.snd (free ++ [])).Nodup ∧ E = (molecule 16 8 (free ++ [])).groundEnergy}
  · rintro ⟨h, n, o, k, rfl⟩
    --> h n o : Space;  k : Ok h n o
    --> ⊢ (molecule 16 8 (nuc h n o)).groundEnergy ∈ {E | ∃ free, List.map Prod.fst free = [1, 7, 8] ∧ (List.map Prod.snd (free ++ [])).Nodup ∧ E = (molecule 16 8 (free ++ [])).groundEnergy}
    exact ⟨nuc h n o, rfl, by simpa [Ok, and_assoc] using k, rfl⟩
theorem VH0 (h n o) : 0 ≤ VH h n o := by unfold VH; /-> ⊢ 0 ≤ 7 / ‖h - n‖ + 8 / ‖h - o‖ -/ positivity
variable {Ea : ℝ} {h n o : Space}
theorem E0_le (H : Atom Ea) (k : Ok h n o) : AtLeast (molecule 16 8 (nuc h n o)) E0 := by
  rw [← (regular_molecule _ _ _).le_groundEnergy_iff, E0_eq]
  --> ⊢ sInf {E | ∃ h n o, Ok h n o ∧ E = (molecule 16 8 (nuc h n o)).groundEnergy} ≤ (molecule 16 8 (nuc h n o)).groundEnergy
  refine csInf_le ⟨-Ea, ?_⟩ ⟨h, n, o, k, rfl⟩
  --> ⊢ -Ea ∈ lowerBounds {E | ∃ h n o, Ok h n o ∧ E = (molecule 16 8 (nuc h n o)).groundEnergy}
  rintro _ ⟨h, n, o, _, rfl⟩
  --> k : Ok h✝ n✝ o✝  ⊢ -Ea ≤ (molecule 16 8 (nuc h n o)).groundEnergy
  refine (regular_molecule _ _ _).le_groundEnergy_iff_states.2 fun φ s => ?_
  --> φ : (Fin 16 → Space) → ℝ;  s : (molecule 16 8 (nuc h n o)).IsState φ
  --> ⊢ -Ea ≤ (molecule 16 8 (nuc h n o)).energy φ
  let f : Wf := ⟨φ, ⟨s.1, s.2.1⟩, s.2.2.1, s.2.2.2⟩
  refine le_of_le_of_eq ?_ (f.en h n o).symm
  --> ⊢ -Ea ≤ f.T + f.V h n o
  unfold Wf.V; /-> ⊢ -Ea ≤ f.T + (f.ee - f.A h - 7 * f.A n - 8 * f.A o + (VH h n o + 56 / ‖n - o‖) * 1) -/ linarith [H f h, H f n, H f o, VH0 h n o, show 0 ≤ 56 / ‖n - o‖ by positivity]
theorem E0_f (H : Atom Ea) (k : Ok h n o) (f : Wf) : E0 ≤ f.T + f.V h n o := by
  simpa [f.n1, f.en] using E0_le H k f.φ f.t f.P
theorem near {ε : ℝ} (e : 0 < ε) : ∃ (f : Wf) (h n o : Space), Ok h n o ∧ f.T + f.V h n o ≤ E0 + ε := by
  obtain ⟨_, ⟨h, n, o, k, rfl⟩, l⟩ := exists_lt_of_csInf_lt (by exact ⟨_, unit 0, unit 1, unit 2, by
    --> ⊢ Ok (QM.unit 0) (QM.unit 1) (QM.unit 2)
    refine ⟨fun e => ?_, fun e => ?_, fun e => ?_⟩ <;> (have a := congrArg (· 0) e; have b := congrArg (· 1) e; simp [uap] at a b), rfl⟩) (E0_eq.ge.trans_lt (lt_add_of_pos_right _ e))
  --> h n o : Space;  k : Ok h n o;  l : (molecule 16 8 (nuc h n o)).groundEnergy < E0 + ε
  obtain ⟨_, ⟨φ, s, rfl⟩, l⟩ := exists_lt_of_csInf_lt (Set.Nonempty.image _ (regular_molecule _ _ _).exists_state) l
  --> φ : (Fin 16 → Space) → ℝ
  --> s : φ ∈ fun x => ContDiff ℝ (↑⊤) x ∧ HasCompactSupport x ∧ (molecule 16 8 (nuc h n o)).Allowed x ∧ ∫ (x_1 : Fin 16 → Space), x x_1 ^ 2 = 1
  --> l : (molecule 16 8 (nuc h n o)).energy φ < E0 + ε
  exact ⟨⟨φ, ⟨s.1, s.2.1⟩, s.2.2.1, s.2.2.2⟩, h, n, o, k, (Wf.en _ _ _ _).ge.trans l.le⟩
theorem virial (H : Atom Ea) (k : Ok h n o) {f : Wf} (e : f.T + f.V h n o ≤ E0 + 1e-8) {s : ℝ} (s0 : 0 < s) :
    s * (1.9999 - s) * f.T ≤ Ea - s * (VH h n o + 56 / ‖n - o‖ - 1e-4) := by
  have v : 1.9999 * f.T + f.V h n o ≤ 1e-4 := by
    obtain ⟨g, a, b, c⟩ := f.scale (s := 0.9999) (by norm_num)
    --> g : Wf;  a : g.T = 0.9999 ^ 2 * f.T;  b : g.ee = 0.9999 * f.ee
    --> c : ∀ (c : Space), g.A (0.9999⁻¹ • c) = 0.9999 * f.A c
    have i := smul_right_injective Space (r := (0.9999:ℝ)⁻¹) (by norm_num)
    --> i : Injective fun x => 0.9999⁻¹ • x
    have := E0_f H ⟨i.ne k.1, i.ne k.2.1, i.ne k.2.2⟩ g
    --> this : E0 ≤ g.T + g.V (0.9999⁻¹ • h) (0.9999⁻¹ • n) (0.9999⁻¹ • o)
    simp only [Wf.V, VH, a, b, c, ← smul_sub, norm_smul, norm_of_nonneg (show (0:ℝ) ≤ 0.9999⁻¹ by norm_num)] at this e ⊢
    --> e : f.T + (f.ee - f.A h - 7 * f.A n - 8 * f.A o + (7 / ‖h - n‖ + 8 / ‖h - o‖ + 56 / ‖n - o‖) * 1) ≤ E0 + 1e-8
    --> this : E0 ≤ 0.9999 ^ 2 * f.T + (0.9999 * f.ee - 0.9999 * f.A h - 7 * (0.9999 * f.A n) - 8 * (0.9999 * f.A o) + (7 / (0.9999⁻¹ * ‖h - n‖) + 8 / (0.9999⁻¹ * ‖h - o‖) + 56 / (0.9999⁻¹ * ‖n - o‖)) * 1)
    --> ⊢ 1.9999 * f.T + (f.ee - f.A h - 7 * f.A n - 8 * f.A o + (7 / ‖h - n‖ + 8 / ‖h - o‖ + 56 / ‖n - o‖) * 1) ≤ 1e-4
    linear_combination 10000 * (this + e)
  obtain ⟨g, a, b, c⟩ := f.scale s0
  --> g : Wf;  a : g.T = s ^ 2 * f.T;  b : g.ee = s * f.ee;  c : ∀ (c : Space), g.A (s⁻¹ • c) = s * f.A c
  have l (p : Space) := H g (s⁻¹ • p)
  --> l : ∀ (p : Space), -Ea ≤ g.T + g.ee - 16 * g.A (s⁻¹ • p)
  simp only [a, b, c, Wf.V] at l v
  --> v : 1.9999 * f.T + (f.ee - f.A h - 7 * f.A n - 8 * f.A o + (VH h n o + 56 / ‖n - o‖) * 1) ≤ 1e-4
  --> l : ∀ (p : Space), -Ea ≤ s ^ 2 * f.T + s * f.ee - 16 * (s * f.A p)
  linear_combination s * v + (l h + 7 * l n + 8 * l o) / 16
theorem VH_le (H : Atom Ea) (k : Ok h n o) {f : Wf} (e : f.T + f.V h n o ≤ E0 + 1e-8) : VH h n o ≤ f.A h + 1e-4 := by
  obtain ⟨p, hp⟩ := exists_norm_eq Space (c := ‖n‖ + ‖o‖ + 1e6) (by positivity)
  --> p : Space;  hp : ‖p‖ = ‖n‖ + ‖o‖ + 1e6
  have a : 1e6 ≤ ‖p - n‖ := by linarith [norm_sub_norm_le p n, norm_nonneg o]
  have b : 1e6 ≤ ‖p - o‖ := by linarith [norm_sub_norm_le p o, norm_nonneg n]
  have : VH p n o ≤ 7 / 1e6 + 8 / 1e6 := by unfold VH; /-> ⊢ 7 / ‖p - n‖ + 8 / ‖p - o‖ ≤ 7 / 1e6 + 8 / 1e6 -/ gcongr
  have l := E0_f H (h := p) ⟨norm_sub_pos_iff.1 (by linarith), norm_sub_pos_iff.1 (by linarith), k.2.2⟩ f
  --> l : E0 ≤ f.T + f.V p n o
  unfold Wf.V at l e; /-> e : f.T + (f.ee - f.A h - 7 * f.A n - 8 * f.A o + (VH h n o + 56 / ‖n - o‖) * 1) ≤ E0 + 1e-8;  l : E0 ≤ f.T + (f.ee - f.A p - 7 * f.A n - 8 * f.A o + (VH p n o + 56 / ‖n - o‖) * 1) -/ linarith [f.A0 p]
theorem B4_t (a c k) : Trial (pd (unit k) (B 4 a c)) := by
  have := (B_1 1 a c).trial
  --> this : Trial (B (1 + 2) a c)
  rw [funext (B_d 2 a c k)]; /-> ⊢ Trial fun x => -2 * (↑2 + 2) * B (2 + 1) a c x * (x.ofLp k - c.ofLp k) -/ fun_prop
theorem B_lap (a c x) : lap (B 4 a c) x = 48 * ‖x - c‖^2 * B 2 a c x - 24 * B 3 a c x := by
  have := (B_1 1 a c).df
  --> this : Differentiable ℝ (B (1 + 2) a c)
  simp only [lap, fun k => funext (B_d 2 a c k), mul_assoc, pd_const_mul]
  --> ⊢ ∑ x_1, -2 * ((↑2 + 2) * pd (QM.unit x_1) (fun y => B (2 + 1) a c y * (y.ofLp x_1 - c.ofLp x_1)) x) = 48 * (‖x - c‖ ^ 2 * B 2 a c x) - 24 * B 3 a c x
  simp (disch := fun_prop) only [pd_mul, pd_sub, pd_coord, pd_const, B_d 1]
  --> ⊢ ∑ x_1, -2 * ((↑2 + 2) * (-2 * (↑1 + 2) * B (1 + 1) a c x * (x.ofLp x_1 - c.ofLp x_1) * (x.ofLp x_1 - c.ofLp x_1) + B (2 + 1) a c x * ((if True then 1 else 0) - 0))) = …
  simp [nsq, Fin.sum_univ_three]; ring
theorem Q_small (H : Atom Ea) (a : ℝ) {δ : ℝ} (d : 0 < δ) : ∀ᶠ ε in 𝓝 (0:ℝ), ∀ (f : Wf) h n o, Ok h n o → f.T + f.V h n o ≤ E0 + ε → f.Q a h n o ≤ δ := by
  have t := (B_1 2 a 0).trial
  --> t : Trial (B (2 + 2) a 0)
  obtain ⟨K, hK⟩ := (show Rapid (gradSq (B 4 a 0)) by fun_prop).decay 0
  --> K : ℝ;  hK : ∀ (x : Space), (1 + ‖x‖) ^ 0 * |gradSq (B 4 a 0) x| ≤ K
  have z (c : ℝ) : Tendsto (fun s => s * c) (𝓝[>] 0) (𝓝 0) := ((continuous_mul_const c).tendsto' 0 0 (by simp)).mono_left nhdsWithin_le_nhds
  obtain ⟨s, ⟨s1, s2⟩, s0 : 0 < s⟩ := ((((z (16 * pp 4 a)).eventually_le_const one_half_pos).and ((z (32 * K)).eventually_le_const d)).and self_mem_nhdsWithin).exists
  --> s : ℝ;  s0 : 0 < s;  s1 : s * (16 * pp 4 a) ≤ 1 / 2;  s2 : s * (32 * K) ≤ δ
  filter_upwards [eventually_le_nhds (show 0 < s * δ / 2 by positivity)] with ε he f h n o k e
  --> ε : ℝ;  he : ε ≤ s * δ / 2;  f : Wf;  h n o : Space;  k : Ok h n o;  e : f.T + f.V h n o ≤ E0 + ε
  have := subsol (E0_le H k) (fun y => by simp [Vn]; positivity) f.t f.P f.n1 (B_1 2 a h) (B_1 0 a h) (fun y => by simp only [B, pp]; ring) (B4_t a h) (K := K) s0.le
    (fun x => le_trans (mul_le_mul_of_nonneg_left ((Finset.sum_le_sum fun i _ => pp_mono 4 (sub_le_self _ (sq_nonneg _))).trans (by simp)) s0.le) s1)
    fun y => le_of_abs_le (by
      --> y : Space  ⊢ |gradSq (B (2 + 2) a h) y| ≤ K
      have := hK (y - h)
      --> this : (1 + ‖y - h‖) ^ 0 * |gradSq (B 4 a 0) (y - h)| ≤ K
      simp only [gradSq, B_d 2] at this ⊢
      --> this : (1 + ‖y - h‖) ^ 0 * |∑ x, (-2 * (↑2 + 2) * B (2 + 1) a 0 (y - h) * ((y - h).ofLp x - WithLp.ofLp 0 x)) ^ 2| ≤ K
      --> ⊢ |∑ x, (-2 * (↑2 + 2) * B (2 + 1) a h y * (y.ofLp x - h.ofLp x)) ^ 2| ≤ K
      simpa [B] using this)
  --> this : s * ∑ i, ∫ (x : Config 16), B (2 + 2) a h (x i) * (gradSqOf i f.φ x / 2) - (B (2 + 2) a h (x i) * Vn (nuc h n o) (x i) + lap (B (2 + 2) a h) (x i) / 4) * f.φ x ^ 2 ≤ (molecule 16 8 (nuc h n o)).energy f.φ - E0 + s ^ 2 * (↑16 * K)
  rw [f.en] at this
  --> this : … ≤ f.T + f.V h n o - E0 + s ^ 2 * (↑16 * K)
  refine le_of_mul_le_mul_left (this.trans ?_) s0
  --> ⊢ f.T + f.V h n o - E0 + s ^ 2 * (↑16 * K) ≤ s * δ
  push_cast; /-> ⊢ f.T + f.V h n o - E0 + s ^ 2 * (16 * K) ≤ s * δ -/ linear_combination e + he + s / 2 * s2
end Z
end
end

-- Module Join
section
noncomputable section
namespace Z
open QM Real Set Filter Topology Function
open scoped RealInnerProductSpace
theorem U_eq (z : Config 16) (h n o) : U (Fin.snoc z h) n o = (molecule 16 8 (nuc h n o)).potential z := by
  simp only [U, molV, VH, ← Finset.filter_gt_eq_Iio, Finset.sum_filter, Fin.sum_univ_castSucc (n := 16), qq, Fin.snoc_castSucc, Fin.snoc_last, Fin.castSucc_ne_last,
    Fin.castSucc_lt_castSucc_iff, Fin.castSucc_lt_last, (Fin.le_last _).not_gt, if_true, if_false, Finset.sum_add_distrib, Finset.sum_sub_distrib, norm_sub_rev h (z _),
    neg_mul, mul_neg, one_mul, neg_neg, neg_div, Finset.sum_neg_distrib, add_zero]
  --> ⊢ (∑ x, ∑ x_1, if x_1 < x then 1 / ‖z x - z x_1‖ else 0) + -∑ x, 7 / ‖z x - n‖ + -∑ x, 8 / ‖z x - o‖ + (-∑ x, 1 / ‖z x - h‖ + 7 / ‖h - n‖ + 8 / ‖h - o‖) + 56 / ‖n - o‖ = (∑ x, ∑ a, if a < x then 1 / ‖z x - z a‖ else 0) - (∑ x, 1 / ‖z x - h‖ + ∑ x, 7 / ‖z x - n‖ + ∑ x, 8 / ‖z x - o‖) + (7 / ‖h - n‖ + 8 / ‖h - o‖) + 56 / ‖n - o‖
  ring
def e16 (i : Fin 16) : Fin 19 := up i.castSucc
theorem lower {Ea} (H : Atom Ea) : E0 ≤ particles.groundEnergy := by
  refine reg.le_groundEnergy_iff.2 fun ψ t al => ?_
  --> ψ : (Fin 19 → Space) → ℝ;  t : Test ψ;  al : particles.Allowed ψ
  --> ⊢ E0 * ∫ (x : Fin 19 → Space), ψ x ^ 2 ≤ particles.energy ψ
  have inj : Injective e16 := by decide
  have w := reg.weight
  --> w : Weight particles.potential
  let s := Slice.several e16 inj
  let G (x : Config 19) := ∑ i, gradSqOf (e16 i) ψ x / 2 + (particles.potential x - E0) * ψ x ^ 2
  have iG : Integrable G := by simp only [G]; /-> ⊢ Integrable (fun x => ∑ i, gradSqOf (e16 i) ψ x / 2 + (particles.potential x - E0) * ψ x ^ 2) volume -/ fun_prop
  have a : 0 ≤ ∫ x, G x := by
    rw [← (s.fubini iG).2]
    --> ⊢ 0 ≤ ∫ (x : Config 19), ∫ (y : Config 16), G (s.put x y) ∂s.rest
    refine integral_nonneg_of_ae (Measure.ae_smul_measure (ae_restrict_of_ae (ae_distinct.mono fun x d => ?_)) _)
    --> x : Config 19;  d : ∀ (i j : Fin 19), i ≠ j → x i ≠ x j
    --> ⊢ 0 x ≤ (fun x => ∫ (y : Config 16), G (s.put x y)) x
    have tu := s.test t x
    --> tu : Test fun y => ψ (s.put x y)
    have := E0_le H (h := x 16) (n := x 17) (o := x 18) ⟨d _ _ (by decide), d _ _ (by decide), d _ _ (by decide)⟩ _ tu fun i j n sp y => by
      --> i j : Fin 16;  n : i ≠ j;  sp : ↑i < 8 ↔ ↑j < 8;  y : Fin 16 → Space
      --> ⊢ ψ (s.put x (y ∘ ⇑(Equiv.swap i j))) = -ψ (s.put x y)
      simp only [s, Slice.several_swap]; /-> ⊢ ψ ((Slice.several e16 inj).put x y ∘ ⇑(Equiv.swap (e16 i) (e16 j))) = -ψ ((Slice.several e16 inj).put x y) -/ exact (allowed ψ).1 al i j n sp _
    --> this : E0 * ∫ (x_1 : Fin 16 → Space), ψ (s.put x x_1) ^ 2 ≤ (molecule 16 8 (nuc (x 16) (x 17) (x 18))).energy fun y => ψ (s.put x y)
    refine (sub_nonneg.2 this).trans_eq (((ed_has _ _ _ tu.trial).eq fun y => ?_).2).symm
    --> y : Config 16  ⊢ ed 8 (nuc (x 16) (x 17) (x 18)) E0 (fun y => ψ (s.put x y)) y = G (s.put x y)
    have e : (fun i => s.put x y (up i)) = Fin.snoc y (x 16) := funext (Fin.lastCases (by
      --> ⊢ s.put x y (up (Fin.last 16)) = Fin.snoc y (x 16) (Fin.last 16)
      rw [Fin.snoc_last]; exact Slice.several_put_other inj x y (by decide)) fun i => by rw [Fin.snoc_castSucc]; /-> i : Fin 16  ⊢ s.put x y (up i.castSucc) = y i -/ exact Slice.several_put inj x y i)
    have p (v) : pd v (fun y => ψ (s.put x y)) y = pd (s.embed v) ψ (s.put x y) :=
      pd_of_line (tu.differentiable y) ((pd_line t.differentiable (s.put x y) (s.embed v)).congr_of_eventuallyEq (.of_forall fun t => congrArg ψ (by simp [Slice.put]; /-> v : Config 16;  t : ℝ  ⊢ x + (s.embed y + t • s.embed v - s.embed (s.get x)) = x + (s.embed y - s.embed (s.get x)) + t • s.embed v -/ abel)))
    simp only [G, ed, pot_eq, e, U_eq, gradSqOf, p]
    --> ⊢ ∑ x_1, (∑ x_2, pd (s.embed (unitOf x_1 x_2)) ψ (s.put x y) ^ 2) / 2 + ((molecule 16 8 (nuc (x 16) (x 17) (x 18))).potential y - E0) * ψ (s.put x y) ^ 2 = ∑ i, (∑ k, pd (unitOf (e16 i) k) ψ (s.put x y) ^ 2) / 2 + ((molecule 16 8 (nuc (x 16) (s.put x y 17) (s.put x y 18))).potential y - E0) * ψ (s.put x y) ^ 2
    simp only [s, Slice.several_embed, Slice.several_put_other inj x y (j := 17) (by decide), Slice.several_put_other inj x y (j := 18) (by decide)]
  refine sub_nonneg.1 (a.trans ((Has.of iG).le ((Has.of (by fun_prop)).sub ((Has.of (by fun_prop)).mul E0)) fun x => ?_))
  --> x : Config 19  ⊢ G x ≤ kinetic particles.mass ψ x + particles.potential x * ψ x ^ 2 - E0 * ψ x ^ 2
  have g (i) : 0 ≤ gradSqOf i ψ x := by unfold gradSqOf; /-> ⊢ 0 ≤ ∑ k, pd (unitOf i k) ψ x ^ 2 -/ positivity
  rw [kinetic_eq, sum19, Fin.sum_univ_castSucc, show particles.mass 17 = 25519 from rfl, show particles.mass 18 = 29149 from rfl]
  --> ⊢ G x ≤ ∑ i, gradSqOf (up i.castSucc) ψ x / (2 * particles.mass (up i.castSucc)) + gradSqOf (up (Fin.last 16)) ψ x / (2 * particles.mass (up (Fin.last 16))) + gradSqOf 17 ψ x / (2 * 25519) + gradSqOf 18 ψ x / (2 * 29149) + particles.potential x * ψ x ^ 2 - E0 * ψ x ^ 2
  simp only [G, mass_up, ms, Fin.castSucc_ne_last, if_true, if_false, e16, mul_one]
  --> ⊢ ∑ i, gradSqOf (up i.castSucc) ψ x / 2 + (particles.potential x - E0) * ψ x ^ 2 ≤ ∑ x_1, gradSqOf (up x_1.castSucc) ψ x / 2 + gradSqOf (up (Fin.last 16)) ψ x / (2 * 5496.92154) + gradSqOf 17 ψ x / (2 * 25519) + gradSqOf 18 ψ x / (2 * 29149) + particles.potential x * ψ x ^ 2 - E0 * ψ x ^ 2
  linear_combination g 17 / (2*25519) + g 18 / (2*29149) + g (up (Fin.last 16)) / (2*5496.92154)
theorem Has.snoc {F : Config 17 → ℝ} (i : Integrable F) : Has (fun z : Config 16 => ∫ y, F (Fin.snoc z y)) (∫ x, F x) := by
  have m := (volume_preserving_piFinSuccAbove (fun _ : Fin 17 => Space) (Fin.last 16)).symm
  --> m : MeasurePreserving (⇑(MeasurableEquiv.piFinSuccAbove (fun x => Space) (Fin.last 16)).symm) volume volume
  refine (Has.fub' ⟨(m.integrable_comp_emb (MeasurableEquiv.measurableEmbedding _)).2 i, m.integral_comp' F⟩).eq fun z => ?_
  --> z : Fin 16 → Space
  --> ⊢ ∫ (x : Space), (F ∘ ⇑(MeasurableEquiv.piFinSuccAbove (fun x => Space) (Fin.last 16)).symm) (x, z) = ∫ (y : Space), F (Fin.snoc z y)
  simp only [← Fin.insertNth_last']; /-> ⊢ … = ∫ (y : Space), F ((Fin.last 16).insertNth y z) -/ rfl
theorem geo {n o : Space} (ne : n ≠ o) {A : ℝ} (hA : 0.54 ≤ A) : ∃ d : Df, d.A = A ∧ d.f n = aa ∧ d.f o = aa - 1 ∧
    ‖d.κ‖ = |arcsin (aa / A) - arcsin ((aa-1) / A)| * (1 / ‖n - o‖) := by
  have p := norm_sub_pos_iff.2 ne
  --> p : 0 < ‖n - o‖
  have A0 : 0 < A := by linarith
  have s (t) (h : |t| ≤ 0.54) : A * sin (arcsin (t / A)) = t := by
    obtain ⟨_, _⟩ := abs_le.1 h
    --> left✝ : -0.54 ≤ t;  right✝ : t ≤ 0.54
    rw [sin_arcsin ((le_div_iff₀ A0).2 (by linarith)) ((div_le_one A0).2 (by linarith))]; /-> ⊢ A * (t / A) = t -/ field_simp
  have s1 := s aa (by norm_num [aa, abs_le]); have s2 := s (aa-1) (by norm_num [aa, abs_le])
  --> s1 : A * sin (arcsin (aa / A)) = aa;  s2 : A * sin (arcsin ((aa - 1) / A)) = aa - 1
  generalize arcsin (aa / A) = a at *; generalize arcsin ((aa-1) / A) = b at *
  --> a : ℝ;  s1 : A * sin a = aa;  b : ℝ;  s2 : A * sin b = aa - 1
  --> ⊢ ∃ d, d.A = A ∧ d.f n = aa ∧ d.f o = aa - 1 ∧ ‖d.κ‖ = |a - b| * (1 / ‖n - o‖)
  let κ := ((a-b) / ‖n - o‖^2) • (n - o)
  have : ⟪κ, n - o⟫ = a - b := by simp only [κ, real_inner_smul_left, real_inner_self_eq_norm_sq]; /-> ⊢ (a - b) / ‖n - o‖ ^ 2 * ‖n - o‖ ^ 2 = a - b -/ field_simp
  rw [inner_sub_right] at this
  --> this : ⟪κ, n⟫ - ⟪κ, o⟫ = a - b
  refine ⟨⟨A, b - ⟪κ, o⟫, κ⟩, rfl, ?_, by simpa [Df.f, Df.θ] using s2, ?_⟩
  --> ⊢ { A := A, p := b - ⟪κ, o⟫, κ := κ }.f n = aa
  · rw [← s1]; simp only [Df.f, Df.θ]; congr 2; /-> ⊢ ⟪κ, n⟫ + (b - ⟪κ, o⟫) = a -/ linarith
  --> ⊢ ‖{ A := A, p := b - ⟪κ, o⟫, κ := κ }.κ‖ = |a - b| * (1 / ‖n - o‖)
  · simp only [κ, norm_smul, norm_eq_abs, abs_div, abs_sq]; /-> ⊢ |a - b| / ‖n - o‖ ^ 2 * ‖n - o‖ = |a - b| * (1 / ‖n - o‖) -/ field_simp
set_option maxHeartbeats 400000 in
theorem upper (f : Wf) {h n o : Space} (k : Ok h n o) (d : Df) {b c W : ℝ} {χ} (hχ : Bump b χ) (c0 : 0 < c)
    (hb : |d.A| * ‖d.κ‖ * b ≤ 1/2) (hn : d.f n = aa) (ho : d.f o = aa - 1)
    (hW : Has (fun x => ∑ i, ww (‖x i - h‖ / c) / ‖x i - h‖ * f.φ x ^ 2) W) {α β : ℝ → ℝ → ℝ}
    (hK : ∀ i y s p, ∫ u, χ u ^ 2 * K1 d i u y s p ≤ α (ms i) (nn i) * ‖p‖^2 + β (ms i) (nn i) * s^2) :
    particles.groundEnergy ≤ 1e-6 + cμ * (114/7/b^2) + 2 * α 1 16 * f.T + 16 * β 1 16 + α 5496.92154 1 * (114/7/c^2) + β 5496.92154 1 + f.V h n o + W := by
  obtain ⟨ξ, hξ⟩ := bump c0
  --> ξ : Space → ℝ;  hξ : Bump c ξ
  obtain ⟨η, hη⟩ : ∃ η : Space → ℝ, η = fun y => ξ (y - h) := ⟨_, rfl⟩
  have c1 : C1 η := hη ▸ hξ.c.aff (.refl ℝ _) (-h)
  have t := c1.trial
  --> t : Trial η
  have N : Has (fun y => η y ^ 2) 1 := ⟨by fun_prop, by rw [hη, ← hξ.n]; /-> ⊢ ∫ (x : Space), (fun y => (fun y => ξ (y - h)) y ^ 2) x = ∫ (x : Space), ξ x ^ 2 -/ exact integral_sub_right_eq_self (ξ · ^ 2) h⟩
  have K : ∫ y, gradSq η y = 114/7/c^2 := by
    rw [← hξ.k, ← integral_sub_right_eq_self (gradSq ξ) h]; /-> ⊢ ∫ (y : Space), gradSq η y = ∫ (x : Space), gradSq ξ (x - h) ∂volume -/ simp only [hη, gradSq, pd_translate]
  have C (p) (ne : p ≠ h) : Has (fun y => η y ^ 2 / ‖y - p‖) ((1 - ww (‖p - h‖ / c)) / ‖p - h‖) := ⟨by fun_prop, by
    --> p : Space;  ne : p ≠ h
    --> ⊢ ∫ (x : Space), (fun y => η y ^ 2 / ‖y - p‖) x = (1 - ww (‖p - h‖ / c)) / ‖p - h‖
    rw [← hξ.w _ (sub_ne_zero.2 ne), ← integral_add_right_eq_self _ h]; /-> ⊢ ∫ (x : Space), η (x + h) ^ 2 / ‖x + h - p‖ ∂volume = ∫ (y : Space), ξ y ^ 2 / ‖y - (p - h)‖ -/ simp [hη, sub_sub_eq_add_sub]⟩
  have f1 := tC1 f.t
  --> f1 : C1 f.φ
  have tp := (pr_1 f1 c1).trial
  --> tp : Trial (pr f.φ η)
  have v (z y) : pr f.φ η (Fin.snoc z y) = f.φ z * η y := by rw [pr, Fin.init_snoc, Fin.snoc_last]
  have D := deform d hχ f1 f.P c1 rfl (by
    --> ⊢ ∫ (y : Config 17), pr f.φ η y ^ 2 = 1
    rw [← (Has.snoc (by fun_prop)).2]; simp only [v, mul_pow, integral_const_mul, N.2, mul_one, f.n1]) hb hn ho hK
  --> D : particles.groundEnergy ≤ 1e-6 + cμ * (114 / 7 / b ^ 2) + ∑ i, ((α (ms i) (nn i) * ∫ (y : Config 17), gradSqOf i (pr f.φ η) y) + β (ms i) (nn i)) + ∫ (y : Config 17), pr f.φ η y ^ 2 * U y n o
  have g (i : Fin 16) : ∫ y, gradSqOf i.castSucc (pr f.φ η) y = ∫ x, gradSqOf i f.φ x := by
    rw [← (Has.snoc (by fun_prop)).2]
    --> ⊢ ∫ (x : Config 16), (fun z => ∫ (y : Space), gradSqOf i.castSucc (pr f.φ η) (Fin.snoc z y)) x = ∫ (x : Config 16), gradSqOf i f.φ x
    simp only [← gr_sq, gr_e f1 c1, Fin.init_snoc, Fin.snoc_last, norm_smul, mul_pow, norm_eq_abs, sq_abs, integral_mul_const, N.2, one_mul]
  have g' : ∫ y, gradSqOf (Fin.last 16) (pr f.φ η) y = 114/7/c^2 := by
    rw [← (Has.snoc (by fun_prop)).2]
    --> ⊢ ∫ (x : Config 16), (fun z => ∫ (y : Space), gradSqOf (Fin.last 16) (pr f.φ η) (Fin.snoc z y)) x = 114 / 7 / c ^ 2
    simp only [← gr_sq, gr_h f1 c1, Fin.init_snoc, Fin.snoc_last, norm_smul, mul_pow, norm_eq_abs, sq_abs, integral_const_mul, integral_mul_const, f.n1, one_mul,
      show ∀ y, ‖g1 η y‖^2 = gradSq η y from fun _ => nsq _, K]
  have wU : Weight fun y => U y n o := by
    have g (q : Fin 17 → ℝ) : Weight fun y : Config 17 => ∑ i, (∑ j ∈ Finset.Iio i, q i * q j / ‖y i - y j‖ + q i * 7 / ‖y i - n‖ + q i * 8 / ‖y i - o‖) + 56 / ‖n - o‖ := by
      refine .add (.sum _ fun i _ => .add (.add (.sum _ fun j _ => ?_) ?_) ?_) (.const _)
      --> i : Fin 17;  x✝¹ : i ∈ Finset.univ;  j : Fin 17;  x✝ : j ∈ Finset.Iio i
      --> ⊢ Weight fun y => q i * q j / ‖y i - y j‖
      exacts [(Weight.inv_norm (Onto.pair i j)).const_mul _, (Weight.inv_norm ((Onto.apply i).sub_const n)).const_mul _, (Weight.inv_norm ((Onto.apply i).sub_const o)).const_mul _]
    exact g qq
  have u := (Has.snoc (F := fun y => pr f.φ η y ^ 2 * U y n o) (wU.rapid_mul (by fun_prop)).integrable).ae ((f.hV h n o).add hW) (by
    --> ⊢ ∀ᵐ (x : Config 16), ∫ (y : Space), pr f.φ η (Fin.snoc x y) ^ 2 * U (Fin.snoc x y) n o ≤ (molecule 16 8 (nuc h n o)).potential x * f.φ x ^ 2 + ∑ i, ww (‖x i - h‖ / c) / ‖x i - h‖ * f.φ x ^ 2
    filter_upwards [ae_all_iff.2 fun i : Fin 16 => ae_particle (volume.ae_ne h) i] with z ne
    --> z : Config 16;  ne : ∀ (i : Fin 16), z i ≠ h
    --> ⊢ ∫ (y : Space), pr f.φ η (Fin.snoc z y) ^ 2 * U (Fin.snoc z y) n o ≤ … z * f.φ z ^ 2 + ∑ i, ww (‖z i - h‖ / c) / ‖z i - h‖ * f.φ z ^ 2
    have S := (((((N.mul (∑ i, (∑ j ∈ Finset.Iio i, 1 / ‖z i - z j‖ - (7 / ‖z i - n‖ + 8 / ‖z i - o‖)) + 56 / ‖n - o‖)).sub (Has.sum .univ fun i => C (z i) (ne i))).add
      ((C n k.1.symm).mul 7)).add ((C o k.2.1.symm).mul 8)).mul (f.φ z ^ 2))
    rw [(S.eq (g := fun y => pr f.φ η (Fin.snoc z y) ^ 2 * U (Fin.snoc z y) n o) fun y => ?_).2]
    --> ⊢ f.φ z ^ 2 * ((∑ i, (∑ j < i, 1 / ‖z i - z j‖ - (7 / ‖z i - n‖ + 8 / ‖z i - o‖)) + 56 / ‖n - o‖) * 1 - ∑ i, (1 - ww (‖z i - h‖ / c)) / ‖z i - h‖ + 7 * ((1 - ww (‖n - h‖ / c)) / ‖n - h‖) + 8 * ((1 - ww (‖o - h‖ / c)) / ‖o - h‖)) ≤ …
    · have p (n : Space) := div_nonneg (ww_nn (‖n - h‖ / c)) (norm_nonneg (n - h))
      --> p : ∀ (n : Space), 0 ≤ ww (‖n - h‖ / c) / ‖n - h‖
      simp only [molV, VH, norm_sub_rev h, sub_div, Finset.sum_sub_distrib, Finset.sum_add_distrib, ← Finset.sum_mul]
      linear_combination f.φ z ^ 2 * (7 * p n + 8 * p o)
    --> y : Space
    --> ⊢ f.φ z ^ 2 * ((∑ i, (∑ j < i, 1 / ‖z i - z j‖ - (7 / ‖z i - n‖ + 8 / ‖z i - o‖)) + 56 / ‖n - o‖) * η y ^ 2 - ∑ i, η y ^ 2 / ‖y - z i‖ + 7 * (η y ^ 2 / ‖y - n‖) + 8 * (η y ^ 2 / ‖y - o‖)) = …
    simp only [v, U_eq, molV, VH, norm_sub_rev y, Finset.sum_sub_distrib, Finset.sum_add_distrib, div_eq_mul_inv, ← Finset.mul_sum]; /-> ⊢ f.φ z ^ 2 * ((1 * ∑ i, ∑ i_1 < i, ‖z i - z i_1‖⁻¹ - (7 * ∑ i, ‖z i - n‖⁻¹ + 8 * ∑ i, ‖z i - o‖⁻¹) + 56 * ‖n - o‖⁻¹) * η y ^ 2 - η y ^ 2 * ∑ i, ‖z i - y‖⁻¹ + 7 * (η y ^ 2 * ‖n - y‖⁻¹) + 8 * (η y ^ 2 * ‖o - y‖⁻¹)) = (f.φ z * η y) ^ 2 * (1 * ∑ i, ∑ i_1 < i, ‖z i - z i_1‖⁻¹ - (1 * ∑ i, ‖z i - y‖⁻¹ + 7 * ∑ i, ‖z i - n‖⁻¹ + 8 * ∑ i, ‖z i - o‖⁻¹) + (7 * ‖n - y‖⁻¹ + 8 * ‖o - y‖⁻¹) + 56 * ‖n - o‖⁻¹) -/ ring)
  --> u : ∫ (x : Config 17), pr f.φ η x ^ 2 * U x n o ≤ f.V h n o + W
  simp only [Fin.sum_univ_castSucc (n := 16), g, g', ms, nn, Fin.castSucc_ne_last, if_true, if_false] at D
  --> D : particles.groundEnergy ≤ 1e-6 + cμ * (114 / 7 / b ^ 2) + (∑ x, ((α 1 16 * ∫ (x_1 : Config 16), gradSqOf x f.φ x_1) + β 1 16) + (α 5496.92154 1 * (114 / 7 / c ^ 2) + β 5496.92154 1)) + …
  simp only [Wf.T, Finset.sum_add_distrib, ← Finset.mul_sum, Finset.sum_const, Finset.card_fin, nsmul_eq_mul, Nat.cast_ofNat] at D ⊢
  --> D : particles.groundEnergy ≤ 1e-6 + cμ * (114 / 7 / b ^ 2) + ((α 1 16 * ∑ i, ∫ (x : Config 16), gradSqOf i f.φ x) + 16 * β 1 16 + …) + …
  --> ⊢ particles.groundEnergy ≤ 1e-6 + cμ * (114 / 7 / b ^ 2) + 2 * α 1 16 * (1 / 2 * ∑ i, ∫ (x : Config 16), gradSqOf i f.φ x) + 16 * β 1 16 + α 5496.92154 1 * (114 / 7 / c ^ 2) + β 5496.92154 1 + f.V h n o + W
  linarith
end Z
end
end

-- Module Eng
section
noncomputable section
namespace Z
open QM Real Set Filter Topology Numerics
def ric (S D : ℕ → ℕ → ℝ) (d : ℕ) (c : ℕ → ℝ) (P Q : ℝ) : Prop :=
  psd d fun i j => D i j + (2 * ∑ k ∈ Finset.range d, S i k * c k + (if i = 0 then Q else 0)) * (if j = 0 then 1 else 0) - S i 0 / P * S j 0
def qd (d : ℕ) (S : ℕ → ℕ → ℝ) (z w : ℕ → ℝ) : ℝ := ∑ i ∈ Finset.range d, ∑ j ∈ Finset.range d, z i * S i j * w j
theorem ric_le {S D n c P Q} (h : ric S D (n+1) c P Q) (hP : 0 < P) (z : ℕ → ℝ) (v : ℝ) :
    0 ≤ quad (n+1) D z + 2 * qd (n+1) S z (fun j => c j * z 0 + if j = 0 then v else 0) + P * v^2 + Q * z 0 ^ 2 := by
  have := quad_nonneg h z
  --> this : 0 ≤ quad (n + 1) (fun i j => (D i j + (2 * ∑ k ∈ Finset.range (n + 1), S i k * c k + if i = 0 then Q else 0) * if j = 0 then 1 else 0) - S i 0 / P * S j 0) z
  rw [quad_sub, quad_add, quad_outer, quad_outer] at this
  --> this : 0 ≤ quad (n + 1) D z + (∑ i ∈ Finset.range (n + 1), … * z i) * ∑ i ∈ Finset.range (n + 1), (if i = 0 then 1 else 0) * z i - (∑ i ∈ Finset.range (n + 1), S i 0 / P * z i) * ∑ i ∈ Finset.range (n + 1), S i 0 * z i
  have e : qd (n+1) S z (fun j => c j * z 0 + if j = 0 then v else 0) = (∑ i ∈ Finset.range (n+1), (∑ k ∈ Finset.range (n+1), S i k * c k) * z i) * z 0 + (∑ i ∈ Finset.range (n+1), S i 0 * z i) * v := by
    simp [qd, mul_add, Finset.sum_add_distrib, Finset.mul_sum, Finset.sum_mul, mul_comm, mul_left_comm, mul_assoc]
  simp only [add_mul, Finset.sum_add_distrib, mul_assoc (2:ℝ), ← Finset.mul_sum, ite_mul, zero_mul, Finset.sum_ite_eq', Finset.mem_range, Nat.succ_pos, if_true, div_mul_eq_mul_div _ P, ← Finset.sum_div] at this
  --> this : 0 ≤ quad (n + 1) D z + (2 * ((∑ i ∈ Finset.range (n + 1), (∑ k ∈ Finset.range (n + 1), S i k * c k) * z i) * (1 * z 0)) + Q * z 0 * (1 * z 0)) - ((∑ i ∈ Finset.range (n + 1), S i 0 * z i) * …) / P
  rw [e]; generalize ∑ i ∈ Finset.range (n+1), S i 0 * z i = X at *
  --> X : ℝ
  --> e : (qd (n + 1) S z fun j => c j * z 0 + if j = 0 then v else 0) = (∑ i ∈ Finset.range (n + 1), (∑ k ∈ Finset.range (n + 1), S i k * c k) * z i) * z 0 + X * v
  --> this : 0 ≤ … - X * X / P
  --> ⊢ 0 ≤ quad (n + 1) D z + 2 * ((∑ i ∈ Finset.range (n + 1), (∑ k ∈ Finset.range (n + 1), S i k * c k) * z i) * z 0 + X * v) + P * v ^ 2 + Q * z 0 ^ 2
  have k : X * X / P + 2 * X * v + P * v^2 = (X + P*v)^2 / P := by field_simp; /-> ⊢ X * (X + P * 2 * v) + P ^ 2 * v ^ 2 = (X + P * v) ^ 2 -/ ring
  linarith [show 0 ≤ (X + P*v)^2 / P by positivity]
theorem ftc {a b : ℝ} (ab : a ≤ b) {F F' e : ℝ → ℝ} (d : ∀ r, HasDerivAt F (F' r) r) (ie : Integrable e) (h : ∀ r ∈ Ioo a b, 0 ≤ F' r + e r) :
    F a ≤ F b + ∫ r in a..b, e r := by
  have := intervalIntegral.sub_le_integral_of_hasDeriv_right_of_le (g := fun r => -F r) ab (fun r _ => (d r).neg.continuousAt.continuousWithinAt)
    (fun r _ => (d r).neg.hasDerivWithinAt) ie.integrableOn fun r hr => by linarith [h r hr]
  --> this : -F b - -F a ≤ ∫ (y : ℝ) in a..b, e y
  linarith
theorem cell {a b P Q : ℝ} (ab : a < b) (hP : 0 < P) {S T : ℕ → ℕ → ℝ} {n c} (c0 : c 0 = 0) (sS : ∀ i j, S i j = S j i) (sT : ∀ i j, T i j = T j i)
    (h1 : ric S (fun i j => (T i j - S i j) / (b - a)) (n+1) c P Q) (h2 : ric T (fun i j => (T i j - S i j) / (b - a)) (n+1) c P Q)
    {u e : ℝ → ℝ} (hu : Test u) (ie : Integrable e) (he : ∀ r ∈ Ioo a b, P * deriv u r ^ 2 + Q * u r ^ 2 ≤ e r) (y : ℕ → ℝ) :
    quad (n+1) S (fun j => if j = 0 then u a else y j) ≤ quad (n+1) T (fun j => if j = 0 then u b else y j + c j * ∫ r in a..b, u r) + ∫ r in a..b, e r := by
  let z (r : ℝ) (j : ℕ) := if j = 0 then u r else y j + c j * ∫ r in a..r, u r
  have dz (r j) : HasDerivAt (z · j) (c j * z r 0 + if j = 0 then deriv u r else 0) r := by
    by_cases h : j = 0
    --> h : j = 0
    · simpa [z, h, c0] using hu.differentiable r
    --> h : ¬j = 0
    · simpa only [z, h, if_true, if_false, add_zero] using ((hu.continuous.integral_hasStrictDerivAt a r).hasDerivAt.const_mul (c j)).const_add (y j)
  have dq {S : ℕ → ℕ → ℝ} (s : ∀ i j, S i j = S j i) {r w} (dz : ∀ j, HasDerivAt (z · j) (w j) r) : HasDerivAt (fun r => quad (n+1) S (z r)) (2 * qd (n+1) S (z r) w) r := by
    refine (HasDerivAt.fun_sum fun i _ => HasDerivAt.fun_sum fun j _ => ((dz i).mul_const (S i j)).fun_mul (dz j)).congr_deriv ?_
    --> ⊢ ∑ i ∈ Finset.range (n + 1), ∑ i_1 ∈ Finset.range (n + 1), (w i * S i i_1 * z r i_1 + z r i * S i i_1 * w i_1) = 2 * qd (n + 1) S (z r) w
    simp only [Finset.sum_add_distrib, two_mul, qd]; congr 1
    --> ⊢ ∑ x ∈ Finset.range (n + 1), ∑ x_1 ∈ Finset.range (n + 1), w x * S x x_1 * z r x_1 = ∑ i ∈ Finset.range (n + 1), ∑ j ∈ Finset.range (n + 1), z r i * S i j * w j
    rw [Finset.sum_comm]; /-> ⊢ ∑ y ∈ Finset.range (n + 1), ∑ x ∈ Finset.range (n + 1), w x * S x y * z r y = … -/ exact Finset.sum_congr rfl fun i _ => Finset.sum_congr rfl fun j _ => by rw [s]; /-> i : ℕ;  x✝¹ : i ∈ Finset.range (n + 1);  j : ℕ;  x✝ : j ∈ Finset.range (n + 1)  ⊢ w j * S i j * z r i = z r i * S i j * w j -/ ring
  have p := sub_pos.2 ab
  --> p : 0 < b - a
  have dt (r : ℝ) := ((hasDerivAt_id' r).sub_const a).div_const (b-a)
  --> dt : ∀ (r : ℝ), HasDerivAt (fun x => (x - a) / (b - a)) (1 / (b - a)) r
  have := ftc ab.le (fun r => (((dt r).const_sub 1).fun_mul (dq sS (dz r))).fun_add ((dt r).fun_mul (dq sT (dz r)))) ie fun r hr => by
    --> r : ℝ;  hr : r ∈ Ioo a b
    --> ⊢ 0 ≤ -(1 / (b - a)) * quad (n + 1) S (z r) + (1 - (r - a) / (b - a)) * (2 * qd (n + 1) S (z r) fun j => c j * z r 0 + if j = 0 then deriv u r else 0) + (1 / (b - a) * quad (n + 1) T (z r) + (r - a) / (b - a) * (2 * qd (n + 1) T (z r) fun j => c j * z r 0 + if j = 0 then deriv u r else 0)) + e r
    have A := mul_nonneg (sub_nonneg.2 ((div_le_one p).2 (sub_le_sub_right hr.2.le a))) (ric_le h1 hP (z r) (deriv u r))
    --> A : 0 ≤ (1 - (r - a) / (b - a)) * ((quad (n + 1) (fun i j => (T i j - S i j) / (b - a)) (z r) + 2 * qd (n + 1) S (z r) fun j => c j * z r 0 + if j = 0 then deriv u r else 0) + P * deriv u r ^ 2 + Q * z r 0 ^ 2)
    have B := mul_nonneg (div_nonneg (sub_nonneg.2 hr.1.le) p.le) (ric_le h2 hP (z r) (deriv u r))
    --> B : 0 ≤ (r - a) / (b - a) * ((quad (n + 1) (fun i j => (T i j - S i j) / (b - a)) (z r) + 2 * qd (n + 1) T (z r) fun j => c j * z r 0 + if j = 0 then deriv u r else 0) + P * deriv u r ^ 2 + Q * z r 0 ^ 2)
    simp only [div_eq_inv_mul, quad_mul, quad_sub] at A B
    --> A : 0 ≤ (1 - (b - a)⁻¹ * (r - a)) * (((b - a)⁻¹ * (quad (n + 1) T (z r) - quad (n + 1) S (z r)) + …) + P * deriv u r ^ 2 + Q * z r 0 ^ 2)
    --> B : 0 ≤ (b - a)⁻¹ * (r - a) * (((b - a)⁻¹ * (quad (n + 1) T (z r) - quad (n + 1) S (z r)) + …) + P * deriv u r ^ 2 + Q * z r 0 ^ 2)
    have C : _ + Q * z r 0 ^ 2 ≤ _ := he r hr
    --> C : P * deriv u r ^ 2 + Q * z r 0 ^ 2 ≤ e r
    linear_combination A + B + C
  --> this : (1 - (a - a) / (b - a)) * quad (n + 1) S (z a) + (a - a) / (b - a) * quad (n + 1) T (z a) ≤ (1 - (b - a) / (b - a)) * quad (n + 1) S (z b) + (b - a) / (b - a) * quad (n + 1) T (z b) + ∫ (r : ℝ) in a..b, e r
  simpa [z, p.ne'] using this
structure Env (w v : ℝ → ℝ) (N : ℕ) (r W Q : ℕ → ℝ) (C : ℝ) : Prop where
  r0 : 0 < r 0
  lt : ∀ k < N, r k < r (k+1)
  W0 : ∀ k < N, 0 < W k
  C0 : 0 ≤ C
  w0 : ∀ s > 0, 2 * C * r 0 ≤ w s
  lo : ∀ s ∈ Ioo 0 (r 0), -C * s ≤ s^2 * v s
  mid : ∀ k < N, ∀ s ∈ Ioo (r k) (r (k+1)), W k ≤ w s ∧ Q k ≤ s^2 * v s
  hi : ∀ s > r N, 0 ≤ v s
  cw : Continuous w
  mv : Measurable v
  iv : LocallyIntegrable fun r => r^2 * v r
def Cert (N : ℕ) (r W Q : ℕ → ℝ) (C : ℝ) (l n : ℕ) (S : ℕ → ℕ → ℕ → ℝ) (c : ℕ → ℕ → ℝ) : Prop :=
  (∀ k i j, S k i j = S k j i) ∧ (∀ k, c k 0 = 0) ∧ C * r 0 ^ 2 ≤ S 0 0 0 ∧
  psd (n+1) (fun i j => (if i = j then (if i = 0 then 0 else 1) else 0) - S N i j) ∧
  ∀ k < N, ∀ t < 2, ric (S (k+t)) (fun i j => (S (k+1) i j - S k i j) / (r (k+1) - r k)) (n+1) (c k) (W k * r k ^ 2 / 2) (Q k + W k * l * (l+1) / 2)
variable {w v : ℝ → ℝ} {N : ℕ} {r W Q : ℕ → ℝ} {C : ℝ}
theorem Env.mono (h : Env w v N r W Q C) {i j} (ij : i ≤ j) (jn : j ≤ N) : r i ≤ r j := by
  induction j, ij using Nat.le_induction with
  --> jn : i ≤ N  ⊢ r i ≤ r i
  | base => rfl
  --> ih : j ≤ N → r i ≤ r j;  jn : j + 1 ≤ N  ⊢ r i ≤ r (j + 1)
  | succ j _ ih => exact (ih (by omega)).trans (h.lt j jn).le
theorem Env.pos (h : Env w v N r W Q C) {j} (jn : j ≤ N) : 0 < r j := h.r0.trans_le (h.mono j.zero_le jn)
theorem Env.wn (h : Env w v N r W Q C) (s) (hs : 0 < s) : 0 ≤ w s := le_trans (by have := h.r0; have := h.C0; positivity) (h.w0 s hs)
theorem chain (h : Env w v N r W Q C) {l n S c} (hc : Cert N r W Q C l n S c) {u} (hu : Test u) :
    0 ≤ radialEnergy w v l u + ∑ j ∈ Finset.range n, (∑ k ∈ Finset.range N, c k (j+1) * ∫ s in r k..r (k+1), u s)^2 := by
  obtain ⟨sy, c0, s0, sN, st⟩ := hc
  --> sy : ∀ (k i j : ℕ), S k i j = S k j i;  c0 : ∀ (k : ℕ), c k 0 = 0;  s0 : C * r 0 ^ 2 ≤ S 0 0 0
  --> sN : psd (n + 1) fun i j => (if i = j then if i = 0 then 0 else 1 else 0) - S N i j
  --> st : ∀ k < N, ∀ t < 2, ric (S (k + t)) (fun i j => (S (k + 1) i j - S k i j) / (r (k + 1) - r k)) (n + 1) (c k) (W k * r k ^ 2 / 2) (Q k + W k * ↑l * (↑l + 1) / 2)
  let e (s : ℝ) := w s * ((s ^ 2 * deriv u s ^ 2 + l * (l + 1) * u s ^ 2) / 2) + s ^ 2 * v s * u s ^ 2
  have ie : Integrable e := by
    have t : Test fun s => u s ^ 2 := by fun_prop
    have d : Test (deriv u) := ⟨(contDiff_infty_iff_deriv.1 hu.smooth).2, hu.compact.deriv⟩
    exact (Test.integrable_mul (by fun_prop) h.cw).fun_add (h.iv.integrable_smul_right_of_hasCompactSupport t.continuous t.compact)
  have k (m) (hm : m ≤ N) : 0 ≤ quad (n+1) (S m) (fun j => if j = 0 then u (r m) else ∑ k ∈ Finset.range m, c k j * ∫ s in r k..r (k+1), u s) + ∫ s in 0..r m, e s := by
    induction m with
    | zero =>
      --> hm : 0 ≤ N
      --> ⊢ 0 ≤ (quad (n + 1) (S 0) fun j => if j = 0 then u (r 0) else ∑ k ∈ Finset.range 0, …) + ∫ (s : ℝ) in 0..r 0, e s
      have := ftc h.r0.le (fun s => (((hasDerivAt_id' s).fun_mul (hu.differentiable s).hasDerivAt).fun_pow 2).const_mul C) ie fun s hs => by
        --> s : ℝ;  hs : s ∈ Ioo 0 (r 0)  ⊢ 0 ≤ C * (↑2 * (s * u s) ^ (2 - 1) * (1 * u s + s * deriv u s)) + e s
        have := h.C0; have := hs.1; have := h.wn s hs.1
        --> this✝¹ : 0 ≤ C;  this✝ : 0 < s;  this : 0 ≤ w s
        have a : 0 ≤ C * s * (u s + s * deriv u s)^2 + w s * l * (l+1) * u s ^ 2 / 2 := by positivity
        simp only [e]; norm_num
        --> ⊢ 0 ≤ C * (2 * (s * u s) * (u s + s * deriv u s)) + (w s * ((s ^ 2 * deriv u s ^ 2 + ↑l * (↑l + 1) * u s ^ 2) / 2) + s ^ 2 * v s * u s ^ 2)
        linear_combination a + u s ^ 2 * h.lo s hs + s^2 * deriv u s ^ 2 / 2 * h.w0 s hs.1 + C * s^2 * deriv u s ^ 2 * hs.2.le
      --> this : C * (0 * u 0) ^ 2 ≤ C * (r 0 * u (r 0)) ^ 2 + ∫ (r : ℝ) in 0..r 0, e r
      simp [quad]
      --> ⊢ 0 ≤ u (r 0) * S 0 0 0 * u (r 0) + ∫ (s : ℝ) in 0..r 0, e s
      linear_combination this + u (r 0) ^ 2 * s0
    | succ m ih =>
      --> ih : m ≤ N → 0 ≤ (quad (n + 1) (S m) fun j => if j = 0 then u (r m) else ∑ k ∈ Finset.range m, c k j * ∫ (s : ℝ) in r k..r (k + 1), u s) + ∫ (s : ℝ) in 0..r m, e s
      --> hm : m + 1 ≤ N
      --> ⊢ 0 ≤ (quad (n + 1) (S (m + 1)) fun j => if j = 0 then u (r (m + 1)) else ∑ k ∈ Finset.range (m + 1), …) + ∫ (s : ℝ) in 0..r (m + 1), e s
      have := h.W0 m hm; have p := h.pos (j := m) (by omega)
      --> this : 0 < W m;  p : 0 < r m
      have := cell (h.lt m hm) (by positivity) (c0 m) (sy m) (sy (m+1)) (st m hm 0 (by simp)) (st m hm 1 (by simp)) hu ie (fun s hs => by
        --> s : ℝ;  hs : s ∈ Ioo (r m) (r (m + 1))
        --> ⊢ W m * r m ^ 2 / 2 * deriv u s ^ 2 + (Q m + W m * ↑l * (↑l + 1) / 2) * u s ^ 2 ≤ e s
        obtain ⟨a, b⟩ := h.mid m hm s hs
        --> a : W m ≤ w s;  b : Q m ≤ s ^ 2 * v s
        simp only [e]; grw [← b, ← a]
        --> ⊢ … ≤ W m * ((s ^ 2 * deriv u s ^ 2 + ↑l * (↑l + 1) * u s ^ 2) / 2) + Q m * u s ^ 2
        linear_combination W m / 2 * deriv u s ^ 2 * pow_le_pow_left₀ p.le hs.1.le 2) fun j => ∑ k ∈ Finset.range m, c k j * ∫ s in r k..r (k+1), u s
      --> this : (quad (n + 1) (S m) fun j => if j = 0 then u (r m) else ∑ k ∈ Finset.range m, c k j * ∫ (s : ℝ) in r k..r (k + 1), u s) ≤ (quad (n + 1) (S (m + 1)) fun j => if j = 0 then u (r (m + 1)) else (∑ k ∈ Finset.range m, c k j * ∫ (s : ℝ) in r k..r (k + 1), u s) + c m j * ∫ (r : ℝ) in r m..r (m + 1), u r) + ∫ (r : ℝ) in r m..r (m + 1), e r
      rw [← intervalIntegral.integral_add_adjacent_intervals (b := r m) ie.intervalIntegrable ie.intervalIntegrable]
      --> ⊢ 0 ≤ … + ((∫ (x : ℝ) in 0..r m, e x) + ∫ (x : ℝ) in r m..r (m + 1), e x)
      simp only [Finset.sum_range_succ]; /-> ⊢ 0 ≤ (quad (n + 1) (S (m + 1)) fun j => if j = 0 then u (r (m + 1)) else (∑ k ∈ Finset.range m, …) + c m j * ∫ (s : ℝ) in r m..r (m + 1), u s) + … -/ linarith [ih (by omega)]
  have a := quad_nonneg sN fun j => if j = 0 then u (r N) else ∑ k ∈ Finset.range N, c k j * ∫ s in r k..r (k+1), u s
  --> a : 0 ≤ quad (n + 1) (fun i j => (if i = j then if i = 0 then 0 else 1 else 0) - S N i j) fun j => if j = 0 then u (r N) else ∑ k ∈ Finset.range N, c k j * ∫ (s : ℝ) in r k..r (k + 1), u s
  rw [quad_sub, quad_diagonal, Finset.sum_range_succ'] at a
  --> a : 0 ≤ ∑ k ∈ Finset.range n, (if k + 1 = 0 then 0 else 1) * (if k + 1 = 0 then u (r N) else ∑ k_1 ∈ Finset.range N, c k_1 (k + 1) * ∫ (s : ℝ) in r k_1..r (k_1 + 1), u s) ^ 2 + (if 0 = 0 then 0 else 1) * (if 0 = 0 then u (r N) else ∑ k ∈ Finset.range N, c k 0 * ∫ (s : ℝ) in r k..r (k + 1), u s) ^ 2 - quad (n + 1) (S N) …
  simp only [Nat.succ_ne_zero, if_true, if_false, one_mul] at a
  --> a : 0 ≤ ∑ x ∈ Finset.range n, (∑ k ∈ Finset.range N, c k (x + 1) * ∫ (s : ℝ) in r k..r (k + 1), u s) ^ 2 + 0 * u (r N) ^ 2 - …
  have b : 0 ≤ ∫ s in Ioi (r N), e s := setIntegral_nonneg measurableSet_Ioi fun s hs => by
    --> s : ℝ;  hs : s ∈ Ioi (r N)  ⊢ 0 ≤ e s
    have := h.hi s hs; have := h.wn s ((h.pos le_rfl).trans hs); /-> this✝ : 0 ≤ v s;  this : 0 ≤ w s -/ positivity
  have : _ = radialEnergy w v l u := intervalIntegral.integral_interval_add_Ioi (a := 0) (b := r N) ie.integrableOn ie.integrableOn
  --> this : (∫ (x : ℝ) in 0..r N, w x * ((x ^ 2 * deriv u x ^ 2 + ↑l * (↑l + 1) * u x ^ 2) / 2) + x ^ 2 * v x * u x ^ 2) + ∫ (x : ℝ) in Ioi (r N), w x * ((x ^ 2 * deriv u x ^ 2 + ↑l * (↑l + 1) * u x ^ 2) / 2) + x ^ 2 * v x * u x ^ 2 ∂volume = radialEnergy w v l u
  linarith [k N le_rfl]
theorem orb (h : Env w v N r W Q C) (c : ℕ → ℝ) (p : Space) (l : ℕ) (m : ℤ) : ∃ f : Space → ℝ, Rapid f ∧
    (m ∈ Finset.Icc (-l : ℤ) l → ∫ y, f y * f y = ∑ k ∈ Finset.range N, c k ^ 2 * (1 / r k - 1 / r (k+1))) ∧
    ∀ u, Test u → ∫ y, f y * u y = ∑ k ∈ Finset.range N, c k * ∫ s in r k..r (k+1), partialWave p l m u s := by
  let R (s : ℝ) := ∑ k ∈ Finset.range N, (Ioc (r k) (r (k+1))).indicator (fun s => c k / s^2) s
  have ra : Rapid (timesHarmonic R l m) := by
    unfold timesHarmonic; simp only [R, Finset.sum_mul]
    --> ⊢ Rapid fun x => ∑ i ∈ Finset.range N, (Ioc (r i) (r (i + 1))).indicator (fun s => c i / s ^ 2) ‖x‖ * solidHarmonic l m (‖x‖⁻¹ • x)
    refine .sum _ fun k hk => ?_
    --> k : ℕ;  hk : k ∈ Finset.range N
    --> ⊢ Rapid fun x => (Ioc (r k) (r (k + 1))).indicator (fun s => c k / s ^ 2) ‖x‖ * solidHarmonic l m (‖x‖⁻¹ • x)
    have p := h.pos (Finset.mem_range.1 hk).le
    --> p : 0 < r k
    have cY : Continuous (solidHarmonic l m) := Tempered.continuous (by fun_prop)
    refine ⟨((Measurable.indicator (by fun_prop) measurableSet_Ioc).comp measurable_norm).mul (by fun_prop), fun n => ?_⟩
    --> n : ℕ  ⊢ ∃ C, ∀ (x : Space), (1 + ‖x‖) ^ n * |…| ≤ C
    obtain ⟨K, hK⟩ := (isCompact_closedBall (0:Space) 1).exists_bound_of_continuousOn cY.continuousOn
    --> K : ℝ;  hK : ∀ x ∈ Metric.closedBall 0 1, ‖solidHarmonic l m x‖ ≤ K
    refine ⟨max 0 ((1 + r (k+1))^n * (|c k| / r k ^ 2 * K)), fun x => ?_⟩
    --> x : Space  ⊢ … ≤ max 0 ((1 + r (k + 1)) ^ n * (|c k| / r k ^ 2 * K))
    by_cases hx : ‖x‖ ∈ Ioc (r k) (r (k+1))
    --> hx : ‖x‖ ∈ Ioc (r k) (r (k + 1))
    · rw [indicator_of_mem hx, abs_mul, abs_div, abs_sq]
      --> ⊢ (1 + ‖x‖) ^ n * (|c k| / ‖x‖ ^ 2 * |solidHarmonic l m (‖x‖⁻¹ • x)|) ≤ …
      have := h.pos (j := k+1) (Finset.mem_range.1 hk)
      --> this : 0 < r (k + 1)
      refine le_max_of_le_right ?_; gcongr
      --> ⊢ ‖x‖ ≤ r (k + 1)
      exacts [hx.2, hx.1.le, hK _ (inv_norm_smul_mem_unitClosedBall x)]
    --> hx : ‖x‖ ∉ Ioc (r k) (r (k + 1))
    · simp [indicator_of_notMem hx]
  have I (u : ℝ → ℝ) (hu : ∀ k < N, IntegrableOn u (Ioc (r k) (r (k+1)))) : ∫ s in Ioi 0, s^2 * (R s * u s) = ∑ k ∈ Finset.range N, c k * ∫ s in r k..r (k+1), u s := by
    rw [setIntegral_congr_fun (g := fun s => ∑ k ∈ Finset.range N, c k * (Ioc (r k) (r (k+1))).indicator u s) measurableSet_Ioi,
      integral_finsetSum _ fun k hk => (((hu k (Finset.mem_range.1 hk)).integrable_indicator measurableSet_Ioc).const_mul _).integrableOn]
    --> ⊢ ∑ i ∈ Finset.range N, ∫ (a : ℝ) in Ioi 0, c i * (Ioc (r i) (r (i + 1))).indicator u a ∂volume = …
    · refine Finset.sum_congr rfl fun k hk => ?_
      --> k : ℕ;  hk : k ∈ Finset.range N
      --> ⊢ ∫ (a : ℝ) in Ioi 0, c k * (Ioc (r k) (r (k + 1))).indicator u a ∂volume = …
      have hk := Finset.mem_range.1 hk
      --> hk : k < N
      rw [integral_const_mul, setIntegral_indicator measurableSet_Ioc, inter_eq_right.2 (show Ioc (r k) (r (k+1)) ⊆ Ioi 0 from fun s hs => (h.pos hk.le).trans hs.1), intervalIntegral.integral_of_le (h.lt k hk).le]
    --> ⊢ EqOn (fun s => s ^ 2 * (R s * u s)) (fun s => ∑ k ∈ Finset.range N, c k * (Ioc (r k) (r (k + 1))).indicator u s) (Ioi 0)
    · intro s (hs : 0 < s)
      --> s : ℝ;  hs : 0 < s  ⊢ (fun s => s ^ 2 * (R s * u s)) s = … s
      simp only [R, Finset.sum_mul, Finset.mul_sum, indicator]
      --> ⊢ ∑ i ∈ Finset.range N, s ^ 2 * ((if s ∈ Ioc (r i) (r (i + 1)) then c i / s ^ 2 else 0) * u s) = ∑ k ∈ Finset.range N, c k * if s ∈ Ioc (r k) (r (k + 1)) then u s else 0
      refine Finset.sum_congr rfl fun k _ => ?_
      --> k : ℕ;  x✝ : k ∈ Finset.range N
      --> ⊢ s ^ 2 * ((if s ∈ Ioc (r k) (r (k + 1)) then c k / s ^ 2 else 0) * u s) = …
      split_ifs; field_simp; /-> h✝ : s ∉ Ioc (r k) (r (k + 1))  ⊢ s ^ 2 * (0 * u s) = c k * 0 -/ simp
  refine ⟨fun x => timesHarmonic R l m (x - p), by fun_prop, fun hm => ?_, fun u hu => ?_⟩
  --> hm : m ∈ Finset.Icc (-↑l) ↑l
  --> ⊢ ∫ (y : Space), (fun x => timesHarmonic R l m (x - p)) y * (fun x => timesHarmonic R l m (x - p)) y = …
  · have e (k) (hk : k < N) : EqOn R (fun s => c k / s^2) (Ioc (r k) (r (k+1))) := fun s hs => by
      --> k : ℕ;  hk : k < N;  s : ℝ;  hs : s ∈ Ioc (r k) (r (k + 1))  ⊢ R s = (fun s => c k / s ^ 2) s
      refine (Finset.sum_eq_single_of_mem k (by simpa) fun j hj n => indicator_of_notMem (fun g => ?_) _).trans (indicator_of_mem hs _)
      --> j : ℕ;  hj : j ∈ Finset.range N;  n : j ≠ k;  g : s ∈ Ioc (r j) (r (j + 1))  ⊢ False
      rcases n.lt_or_gt with n | n
      --> n : j < k
      · linarith [h.mono (i := j+1) n hk.le, g.2, hs.1]
      --> n : k < j
      · linarith [h.mono (i := k+1) n (Finset.mem_range.1 hj).le, g.1, hs.2]
    have ne (k) (hk : k < N) (s) (hs : s ∈ uIcc (r k) (r (k+1))) : s ≠ 0 := ((lt_min (h.pos hk.le) (h.pos hk)).trans_le hs.1).ne'
    have i (k) (hk : k < N) : IntervalIntegrable (fun s => c k / s^2) volume (r k) (r (k+1)) :=
      ContinuousOn.intervalIntegrable (.div (by fun_prop) (by fun_prop) fun s hs => pow_ne_zero _ (ne k hk s hs))
    rw [integral_sub_right_eq_self (fun x => timesHarmonic R l m x * timesHarmonic R l m x), integral_timesHarmonic_mul_timesHarmonic hm hm (by fun_prop),
      if_pos ⟨rfl, rfl⟩, I _ fun k hk => (i k hk).1.congr_fun (e k hk).symm measurableSet_Ioc]
    --> ⊢ ∑ k ∈ Finset.range N, c k * ∫ (s : ℝ) in r k..r (k + 1), R s = …
    refine Finset.sum_congr rfl fun k hk => ?_
    --> k : ℕ;  hk : k ∈ Finset.range N
    --> ⊢ c k * ∫ (s : ℝ) in r k..r (k + 1), R s = c k ^ 2 * (1 / r k - 1 / r (k + 1))
    have hk := Finset.mem_range.1 hk
    --> hk : k < N
    rw [intervalIntegral.integral_of_le (h.lt k hk).le, setIntegral_congr_fun measurableSet_Ioc (e k hk), ← intervalIntegral.integral_of_le (h.lt k hk).le,
      intervalIntegral.integral_eq_sub_of_hasDerivAt (fun s hs => ((hasDerivAt_inv (ne k hk s hs)).const_mul (-c k)).congr_deriv (by ring)) (i k hk)]
    --> ⊢ c k * (-c k * (r (k + 1))⁻¹ - -c k * (r k)⁻¹) = c k ^ 2 * (1 / r k - 1 / r (k + 1))
    ring
  --> u : Space → ℝ;  hu : Test u  ⊢ ∫ (y : Space), (fun x => timesHarmonic R l m (x - p)) y * u y = …
  · rw [integral_timesHarmonic_mul p (by fun_prop), I _ fun _ _ => (test_partialWave hu p l m).integrable.integrableOn]
theorem engine (h : Env w v N r W Q C) {n : ℕ → ℕ} {S : ℕ → ℕ → ℕ → ℕ → ℝ} {c : ℕ → ℕ → ℕ → ℝ} (hc : ∀ l < 5, Cert N r W Q C l (n l) (S l) (c l)) (n4 : n 4 = 0)
    (p : Space) (ww : Weight fun y => w ‖y - p‖) (wv : Weight fun y => v ‖y - p‖) {φ : Config 16 → ℝ} (hφ : Test φ) (P : Pauli 8 φ) (n1 : ∫ x, φ x ^ 2 = 1) :
    0 ≤ (∑ i, ∫ x, (w ‖x i - p‖ * (gradSqOf i φ x / 2) + v ‖x i - p‖ * φ x ^ 2)) +
      ∑ l ∈ Finset.range 4, (4 * (l:ℝ) + 2) * ∑ j ∈ Finset.range (n l), ∑ k ∈ Finset.range N, c l k (j+1) ^ 2 * (1 / r k - 1 / r (k+1)) := by
  choose f f1 f2 f3 using fun l m j => orb h (fun k => c l k (j+1)) p l m
  --> f : ℕ → ℤ → ℕ → Space → ℝ;  f1 : ∀ (l : ℕ) (m : ℤ) (j : ℕ), Rapid (f l m j)
  --> f2 : ∀ (l : ℕ) (m : ℤ) (j : ℕ), m ∈ Finset.Icc (-↑l) ↑l → ∫ (y : Space), f l m j y * f l m j y = ∑ k ∈ Finset.range N, c l k (j + 1) ^ 2 * (1 / r k - 1 / r (k + 1))
  --> f3 : ∀ (l : ℕ) (m : ℤ) (j : ℕ) (u : Space → ℝ), Test u → ∫ (y : Space), f l m j y * u y = ∑ k ∈ Finset.range N, c l k (j + 1) * ∫ (s : ℝ) in r k..r (k + 1), partialWave p l m u s
  have a (i : Fin 16) : 0 ≤ (∫ x, (w ‖x i - p‖ * (gradSqOf i φ x / 2) + v ‖x i - p‖ * φ x ^ 2)) +
      ∑ l ∈ Finset.range 4, ∑ m ∈ Finset.Icc (-l : ℤ) l, ∑ j ∈ Finset.range (n l), rdm₁ φ i (f l m j) (f l m j) := by
    have := Slice.Lifts.zero.le ((((lifts_gradSq hφ i ww).div_const 2).add ((Slice.one i).lifts_mean hφ.rapid wv)).add
      (Slice.Lifts.sum (Finset.range 4) fun l _ => Slice.Lifts.sum (Finset.Icc (-(l:ℕ) : ℤ) l) fun m _ => Slice.Lifts.sum (Finset.range (n l)) fun j _ =>
        (Slice.one i).lifts_overlaps hφ.rapid (f1 l m j).weight (f1 l m j).weight)) fun x => by
      --> x : Config 16
      --> ⊢ 0 ≤ ((∫ (y : Space), w ‖y - p‖ * gradSq (fun y => φ ((Slice.one i).put x y)) y) / 2 + ∫ (y : Space), v ‖y - p‖ * (fun y => φ ((Slice.one i).put x y)) y ^ 2) + ∑ a ∈ Finset.range 4, ∑ a_1 ∈ Finset.Icc (-↑a) ↑a, ∑ a_2 ∈ Finset.range (n a), (∫ (y : Space), f a a_1 a_2 y * (fun y => φ ((Slice.one i).put x y)) y) * ∫ (y : Space), f a a_1 a_2 y * (fun y => φ ((Slice.one i).put x y)) y
      refine (fun u (hu : Test u) => ?_ : ∀ u, Test u → 0 ≤ (∫ y, w ‖y - p‖ * gradSq u y) / 2 + (∫ y, v ‖y - p‖ * u y ^ 2) +
        ∑ l ∈ Finset.range 4, ∑ m ∈ Finset.Icc (-l : ℤ) l, ∑ j ∈ Finset.range (n l), (∫ y, f l m j y * u y) * ∫ y, f l m j y * u y) _ ((Slice.one i).test hφ x)
      --> u : Space → ℝ;  hu : Test u
      --> ⊢ 0 ≤ ((∫ (y : Space), w ‖y - p‖ * gradSq u y) / 2 + ∫ (y : Space), v ‖y - p‖ * u y ^ 2) + ∑ l ∈ Finset.range 4, ∑ m ∈ Finset.Icc (-↑l) ↑l, ∑ j ∈ Finset.range (n l), (∫ (y : Space), f l m j y * u y) * ∫ (y : Space), f l m j y * u y
      have A := sum_radialEnergy_le p 4 hu h.wn h.cw.locallyIntegrable h.iv h.cw.measurable h.mv fun R hR => by simpa [n4] using chain h (hc 4 (by simp)) hR
      --> A : ∑ l ∈ Finset.range 4, ∑ m ∈ Finset.Icc (-↑l) ↑l, radialEnergy w v l (partialWave p l m u) ≤ ∫ (x : Space), w ‖x - p‖ * (gradSq u x / 2) + v ‖x - p‖ * u x ^ 2
      have B := Finset.sum_nonneg (s := .range 4) fun l hl => Finset.sum_nonneg (s := .Icc (-(l:ℕ) : ℤ) l) fun m _ =>
        chain h (hc l (by simp at hl; omega)) (test_partialWave hu p l m)
      --> B : 0 ≤ ∑ i ∈ Finset.range 4, ∑ i_1 ∈ Finset.Icc (-↑i) ↑i, (radialEnergy w v i (partialWave p i i_1 u) + ∑ j ∈ Finset.range (n i), (∑ k ∈ Finset.range N, c i k (j + 1) * ∫ (s : ℝ) in r k..r (k + 1), partialWave p i i_1 u s) ^ 2)
      rw [integral_add (ww.mul_rapid (by fun_prop)).integrable (wv.mul_rapid (by fun_prop)).integrable] at A
      --> A : … ≤ (∫ (a : Space), w ‖a - p‖ * (gradSq u a / 2)) + ∫ (a : Space), v ‖a - p‖ * u a ^ 2
      simp only [Finset.sum_add_distrib, f3 _ _ _ u hu, ← sq, ← mul_div_assoc, integral_div] at A B ⊢
      --> A : … ≤ (∫ (a : Space), w ‖a - p‖ * gradSq u a) / 2 + ∫ (a : Space), v ‖a - p‖ * u a ^ 2
      --> B : 0 ≤ ∑ x ∈ Finset.range 4, ∑ x_1 ∈ Finset.Icc (-↑x) ↑x, radialEnergy w v x (partialWave p x x_1 u) + ∑ x ∈ Finset.range 4, ∑ x_1 ∈ Finset.Icc (-↑x) ↑x, ∑ j ∈ Finset.range (n x), (∑ k ∈ Finset.range N, c x k (j + 1) * ∫ (s : ℝ) in r k..r (k + 1), partialWave p x x_1 u s) ^ 2
      --> ⊢ 0 ≤ … + ∑ x ∈ Finset.range 4, ∑ x_1 ∈ Finset.Icc (-↑x) ↑x, ∑ x_2 ∈ Finset.range (n x), (∑ k ∈ Finset.range N, c x k (x_2 + 1) * ∫ (s : ℝ) in r k..r (k + 1), partialWave p x x_1 u s) ^ 2
      linarith
    --> this : 0 ≤ ((∫ (x : Config 16), w ‖x i - p‖ * gradSqOf i φ x) / 2 + ∫ (x : Config 16), v ‖(Slice.one i).get x - p‖ * φ x ^ 2) + ∑ a ∈ Finset.range 4, ∑ a_1 ∈ Finset.Icc (-↑a) ↑a, ∑ a_2 ∈ Finset.range (n a), (Slice.one i).rdm φ (f a a_1 a_2) (f a a_1 a_2)
    have w1 : Weight fun x : Config 16 => w ‖x i - p‖ := ww.comp (Onto.apply i)
    have w2 : Weight fun x : Config 16 => v ‖x i - p‖ := wv.comp (Onto.apply i)
    rw [integral_add (w1.mul_rapid (by fun_prop)).integrable (w2.mul_rapid (by fun_prop)).integrable]
    --> ⊢ 0 ≤ ((∫ (a : Config 16), w ‖a i - p‖ * (gradSqOf i φ a / 2)) + ∫ (a : Config 16), v ‖a i - p‖ * φ a ^ 2) + …
    simpa only [← mul_div_assoc, integral_div, Slice.one_rdm, Slice.one_get] using this
  refine (Finset.sum_nonneg (s := .univ) fun i _ => a i).trans ?_
  --> ⊢ ∑ i, ((∫ (x : Config 16), …) + ∑ l ∈ Finset.range 4, ∑ m ∈ Finset.Icc (-↑l) ↑l, ∑ j ∈ Finset.range (n l), rdm₁ φ i (f l m j) (f l m j)) ≤ (∑ i, ∫ (x : Config 16), w ‖x i - p‖ * (gradSqOf i φ x / 2) + v ‖x i - p‖ * φ x ^ 2) + …
  rw [Finset.sum_add_distrib, add_le_add_iff_left, Finset.sum_comm]
  --> ⊢ ∑ y ∈ Finset.range 4, ∑ x, ∑ m ∈ Finset.Icc (-↑y) ↑y, ∑ j ∈ Finset.range (n y), rdm₁ φ x (f y m j) (f y m j) ≤ …
  refine Finset.sum_le_sum fun l _ => ?_
  --> l : ℕ;  x✝ : l ∈ Finset.range 4
  --> ⊢ ∑ x, ∑ m ∈ Finset.Icc (-↑l) ↑l, ∑ j ∈ Finset.range (n l), rdm₁ φ x (f l m j) (f l m j) ≤ …
  rw [show 4 * (l:ℝ) + 2 = ((Finset.Icc (-l : ℤ) l).card * 2) by norm_cast; simp; omega, mul_assoc, ← nsmul_eq_mul, Finset.sum_comm]
  --> ⊢ ∑ y ∈ Finset.Icc (-↑l) ↑l, ∑ x, ∑ j ∈ Finset.range (n l), rdm₁ φ x (f l y j) (f l y j) ≤ (Finset.Icc (-↑l) ↑l).card • (2 * …)
  refine Finset.sum_le_card_nsmul _ _ _ fun m hm => ?_
  --> m : ℤ;  hm : m ∈ Finset.Icc (-↑l) ↑l
  --> ⊢ ∑ x, ∑ j ∈ Finset.range (n l), rdm₁ φ x (f l m j) (f l m j) ≤ 2 * …
  rw [Finset.sum_comm, Finset.mul_sum]
  --> ⊢ ∑ y ∈ Finset.range (n l), ∑ x, rdm₁ φ x (f l m y) (f l m y) ≤ ∑ i ∈ Finset.range (n l), 2 * ∑ k ∈ Finset.range N, c l k (i + 1) ^ 2 * (1 / r k - 1 / r (k + 1))
  refine Finset.sum_le_sum fun j _ => ?_
  --> j : ℕ;  x✝ : j ∈ Finset.range (n l)
  --> ⊢ ∑ x, rdm₁ φ x (f l m j) (f l m j) ≤ 2 * ∑ k ∈ Finset.range N, c l k (j + 1) ^ 2 * (1 / r k - 1 / r (k + 1))
  have s (s) := (neg_le_neg (spinRdm₁_le s P hφ.rapid (f1 l m j))).trans_eq (Finset.sum_neg_distrib _).symm
  --> s : ∀ (s : ℕ), -((∫ (y : Space), f l m j y ^ 2) * ∫ (x : Config 16), φ x ^ 2) ≤ ∑ x with spin 8 x = s, -rdm₁ φ x (f l m j) (f l m j)
  have := add_spins (s 0) (s 1)
  --> this : -((∫ (y : Space), f l m j y ^ 2) * ∫ (x : Config 16), φ x ^ 2) + -((∫ (y : Space), f l m j y ^ 2) * ∫ (x : Config 16), φ x ^ 2) ≤ ∑ i, -rdm₁ φ i (f l m j) (f l m j)
  rw [n1, Finset.sum_neg_distrib] at this
  --> this : -((∫ (y : Space), f l m j y ^ 2) * 1) + -((∫ (y : Space), f l m j y ^ 2) * 1) ≤ -∑ x, rdm₁ φ x (f l m j) (f l m j)
  simp only [sq, f2 l m j hm] at this ⊢
  --> this : -((∑ x ∈ Finset.range N, c l x (j + 1) * c l x (j + 1) * (1 / r x - 1 / r (x + 1))) * 1) + -((∑ x ∈ Finset.range N, c l x (j + 1) * c l x (j + 1) * (1 / r x - 1 / r (x + 1))) * 1) ≤ -∑ x, rdm₁ φ x (f l m j) (f l m j)
  --> ⊢ ∑ x, rdm₁ φ x (f l m j) (f l m j) ≤ 2 * ∑ x ∈ Finset.range N, c l x (j + 1) * c l x (j + 1) * (1 / r x - 1 / r (x + 1))
  linarith
end Z
end
end

-- Module Rad
def Rad.Facts : Prop :=
  (∀ «j» : ℕ, «j» < (5 : ℕ) → ((0 : ℝ) < (Numerics.«aP» «j»))) ∧
  (∀ «j» : ℕ, «j» < (6 : ℕ) → (((0 : ℝ) < (Numerics.«aQ» «j»)) ∧ ((0 : ℝ) < (Numerics.«aV» «j»)))) ∧
  (((0 : ℕ) < (Numerics.«nI»)) ∧ (((((16 : ℝ) / (Numerics.«gR» (0 : ℕ) (Numerics.«gN» (0 : ℕ)))) + … (the rest restates the numerics in Lean)
section
noncomputable section
namespace Z
open QM Real Set Filter Topology Numerics
theorem run (F : Rad.Facts) {e} (he : e < nI) {C : ℝ → ℝ} (cw : Continuous (fW e)) (cp : Continuous (fP e)) (cc : Continuous C)
    (m : ∀ a s b, 0 ≤ a → a ≤ s → s ≤ b → fW e b ≤ fW e s ∧ fP e b ≤ fP e s ∧ C s ≤ fC e a b)
    (nn : ∀ s, 0 ≤ s → 0 ≤ fP e s ∧ 0 ≤ C s ∧ 2 * fC e 0 (gR e 0) * gR e 0 ≤ fW e s)
    (hi : ∀ s > gR e (gN e), 0 < gR e (gN e) → C s ≤ fP e s * s) (f : Wf) (p : Space) :
    ∃ X, Has (fun x => ∑ i, (fW e ‖x i - p‖ * (gradSqOf i f.φ x / 2) + (fP e ‖x i - p‖ - C ‖x i - p‖ / ‖x i - p‖) * f.φ x ^ 2)) X ∧ 0 ≤ X + trB e := by
  obtain ⟨r0, n4, C0, g⟩ := F.2.2.2.2.1 e he
  --> r0 : 0 < gR e 0;  n4 : rk e 4 = 0;  C0 : 0 ≤ fC e 0 (gR e 0)
  --> g : ∀ k < gN e, gR e k < gR e (k + 1) ∧ 0 < tW e k
  have pos (k) (hk : k ≤ gN e) : 0 < gR e k := by
    induction k with
    --> hk : 0 ≤ gN e  ⊢ 0 < gR e 0
    | zero => exact r0
    --> ih : k ≤ gN e → 0 < gR e k;  hk : k + 1 ≤ gN e  ⊢ 0 < gR e (k + 1)
    | succ k ih => exact (ih (by omega)).trans (g k hk).1
  have q (s : ℝ) : s^2 * (fP e s - C s / s) = s^2 * fP e s - s * C s := by
    by_cases z : s = 0; simp [z]; /-> z : ¬s = 0 -/ field_simp
  have low {a s b} (a0 : 0 ≤ a) (l : a ≤ s) (u : s ≤ b) : a^2 * fP e b ≤ s^2 * fP e s :=
    mul_le_mul (by gcongr) (m a s b a0 l u).2.1 (nn b (by linarith)).1 (sq_nonneg _)
  have E : Env (fW e) (fun s => fP e s - C s / s) (gN e) (gR e) (tW e) (tQ e) (fC e 0 (gR e 0)) := by
    refine ⟨r0, fun k h => (g k h).1, fun k h => (g k h).2, C0, fun s h => (nn s h.le).2.2, fun s h => ?_, fun k hk s h => ?_, fun s h => ?_, cw, by fun_prop, ?_⟩
    --> s : ℝ;  h : s ∈ Ioo 0 (gR e 0)  ⊢ -fC e 0 (gR e 0) * s ≤ s ^ 2 * (fP e s - C s / s)
    · rw [q]; /-> ⊢ -fC e 0 (gR e 0) * s ≤ s ^ 2 * fP e s - s * C s -/ linarith [low le_rfl h.1.le h.2.le, mul_le_mul_of_nonneg_left (m 0 s _ le_rfl h.1.le h.2.le).2.2 h.1.le]
    --> k : ℕ;  hk : k < gN e;  s : ℝ;  h : s ∈ Ioo (gR e k) (gR e (k + 1))
    --> ⊢ tW e k ≤ fW e s ∧ tQ e k ≤ s ^ 2 * (fP e s - C s / s)
    · have p := (pos k hk.le).le
      --> p : 0 ≤ gR e k
      have M := m _ s _ p h.1.le h.2.le
      --> M : fW e (gR e (k + 1)) ≤ fW e s ∧ fP e (gR e (k + 1)) ≤ fP e s ∧ C s ≤ fC e (gR e k) (gR e (k + 1))
      rw [q, tW, tQ, if_pos hk, if_pos hk]
      --> ⊢ fW e (gR e (k + 1)) ≤ fW e s ∧ gR e k ^ 2 * fP e (gR e (k + 1)) - gR e (k + 1) * fC e (gR e k) (gR e (k + 1)) ≤ s ^ 2 * fP e s - s * C s
      exact ⟨M.1, sub_le_sub (low p h.1.le h.2.le) (mul_le_mul h.2.le M.2.2 (nn s (p.trans h.1.le)).2.1 (pos _ hk).le)⟩
    --> s : ℝ;  h : s > gR e (gN e)  ⊢ 0 ≤ fP e s - C s / s
    · exact sub_nonneg.2 ((div_le_iff₀ ((pos _ le_rfl).trans h)).2 (hi s h (pos _ le_rfl)))
    --> ⊢ LocallyIntegrable (fun r => r ^ 2 * (fP e r - C r / r)) volume
    · simp only [q]; /-> ⊢ LocallyIntegrable (fun r => r ^ 2 * fP e r - r * C r) volume -/ exact Continuous.locallyIntegrable (by fun_prop)
  have M (s) (h : 0 ≤ s) := m 0 0 s le_rfl le_rfl h
  --> M : ∀ (s : ℝ), 0 ≤ s → fW e s ≤ fW e 0 ∧ fP e s ≤ fP e 0 ∧ C 0 ≤ fC e 0 s
  have sw : Slow fun y : Space => fW e ‖y - p‖ := .of_bounded (by fun_prop) (fW e 0) fun y => by
    --> y : Space  ⊢ |fW e ‖y - p‖| ≤ fW e 0
    rw [abs_of_nonneg (le_trans (by positivity) (nn _ (norm_nonneg _)).2.2)]; /-> ⊢ fW e ‖y - p‖ ≤ fW e 0 -/ exact (M _ (norm_nonneg _)).1
  have sp : Slow fun y : Space => fP e ‖y - p‖ := .of_bounded (by fun_prop) (fP e 0) fun y => by
    --> y : Space  ⊢ |fP e ‖y - p‖| ≤ fP e 0
    rw [abs_of_nonneg (nn _ (norm_nonneg _)).1]; /-> ⊢ fP e ‖y - p‖ ≤ fP e 0 -/ exact (M _ (norm_nonneg _)).2.1
  have sc : Slow fun y : Space => C ‖y - p‖ := .mono (g := fun y => max (fC e 0 (gR e (gN e))) (fP e 0 * ‖y - p‖)) (by fun_prop) (by fun_prop) fun y => by
    --> y : Space  ⊢ |C ‖y - p‖| ≤ max (fC e 0 (gR e (gN e))) (fP e 0 * ‖y - p‖)
    rw [abs_of_nonneg (nn _ (norm_nonneg _)).2.1]
    --> ⊢ C ‖y - p‖ ≤ max (fC e 0 (gR e (gN e))) (fP e 0 * ‖y - p‖)
    rcases le_or_gt ‖y - p‖ (gR e (gN e)) with h | h
    --> h : ‖y - p‖ ≤ gR e (gN e)
    · exact le_max_of_le_left (m _ _ _ le_rfl (norm_nonneg _) h).2.2
    --> h : gR e (gN e) < ‖y - p‖
    · exact le_max_of_le_right ((hi _ h (pos _ le_rfl)).trans (by gcongr; exact (M _ (norm_nonneg _)).2.1))
  have wv : Weight fun y : Space => fP e ‖y - p‖ - C ‖y - p‖ / ‖y - p‖ := sp.weight.sub (Weight.slow_mul (f := fun y : Space => ‖y - p‖⁻¹) (by fun_prop) sc)
  have := f.t
  --> this : Test f.φ
  refine ⟨_, .sum _ fun i => .of (((sw.weight.comp (Onto.apply i)).mul_rapid (by fun_prop)).integrable.fun_add ((wv.comp (Onto.apply i)).mul_rapid (by fun_prop)).integrable), ?_⟩
  --> ⊢ 0 ≤ (∑ i, ∫ (x : Config 16), … + …) + trB e
  exact engine E (n := rk e) (S := cS e) (c := cC e) (fun l hl => ⟨fun k i j => by rw [cS, cS, max_comm, min_comm], fun k => by simp [cC], F.2.2.2.2.2.1 e he l hl⟩) n4 p sw.weight wv f.t f.P f.n1
theorem soft_eq (m r) : soft m r = softCoulomb m r := (softCoulomb_eq_boys m r).symm
theorem soft_anti {m a b : ℝ} (m0 : 0 ≤ m) (a0 : 0 ≤ a) (h : a ≤ b) : softCoulomb m b ≤ softCoulomb m a := by
  refine mul_le_mul_of_nonneg_left (intervalIntegral.integral_mono m0 (Continuous.intervalIntegrable (by fun_prop) _ _) (Continuous.intervalIntegrable (by fun_prop) _ _) fun t => ?_) (by positivity)
  simp only [neg_mul]; gcongr
theorem atom (F : Rad.Facts) : Atom eA := by
  intro f p
  --> f : Wf;  p : Space  ⊢ -eA ≤ f.T + f.ee - 16 * f.A p
  obtain ⟨P, Q, ⟨i0, t, z⟩, -⟩ := id F
  --> P : ∀ j < 5, 0 < aP j;  Q : ∀ j < 6, 0 < aQ j ∧ 0 < aV j;  i0 : 0 < nI
  --> t : 16 / gR 0 (gN 0) + aS (gR 0 (gN 0)) ≤ aP 4;  z : 2 * fC 0 0 (gR 0 0) * gR 0 0 ≤ 1
  have := P 0 (by simp); have := P 1 (by simp); have := P 2 (by simp); have := P 3 (by simp); have := P 4 (by simp)
  --> this✝³ : 0 < aP 0;  this✝² : 0 < aP 1;  this✝¹ : 0 < aP 2;  this✝ : 0 < aP 3;  this : 0 < aP 4
  have Q (j) (h : j ∈ Finset.range 6) := Q j (Finset.mem_range.1 h)
  --> Q : ∀ j ∈ Finset.range 6, 0 < aQ j ∧ 0 < aV j
  have w0 (r) : 0 < aw r := by unfold aw; /-> ⊢ 0 < aP 0 + aP 1 * |r| + aP 2 * r ^ 2 + aP 3 * |r| ^ 3 -/ positivity
  have wm {a b} (a0 : 0 ≤ a) (h : a ≤ b) : aw a ≤ aw b := by unfold aw; /-> ⊢ aP 0 + aP 1 * |a| + aP 2 * a ^ 2 + aP 3 * |a| ^ 3 ≤ aP 0 + aP 1 * |b| + aP 2 * b ^ 2 + aP 3 * |b| ^ 3 -/ gcongr
  have wc : Continuous aw := by unfold aw; /-> ⊢ Continuous fun r => aP 0 + aP 1 * |r| + aP 2 * r ^ 2 + aP 3 * |r| ^ 3 -/ fun_prop
  have S0 (r) : 0 ≤ aS r := by unfold aS; /-> ⊢ 0 ≤ 1 / √(2 * π * aw r) -/ positivity
  have Sm {a b} (a0 : 0 ≤ a) (h : a ≤ b) : aS b ≤ aS a := by have := w0 a; have := wm a0 h; unfold aS; /-> this✝ : 0 < aw a;  this : aw a ≤ aw b  ⊢ 1 / √(2 * π * aw b) ≤ 1 / √(2 * π * aw a) -/ gcongr
  have U0 (r) : 0 ≤ aU r := Finset.sum_nonneg fun j h => mul_nonneg (Q j h).1.le (soft_eq _ _ ▸ softCoulomb_nonneg (by positivity) _)
  have Um {a b} (a0 : 0 ≤ a) (h : a ≤ b) : aU b ≤ aU a := Finset.sum_le_sum fun j g => by
    --> a b : ℝ;  a0 : 0 ≤ a;  h : a ≤ b;  j : ℕ;  g : j ∈ Finset.range 6
    --> ⊢ aQ j * soft (1 / √(aw b + aV j)) b ≤ aQ j * soft (1 / √(aw a + aV j)) a
    have := w0 a; have := wm a0 h; have := (Q j g).2
    --> this✝¹ : 0 < aw a;  this✝ : aw a ≤ aw b;  this : 0 < aV j
    simp only [soft_eq]
    --> ⊢ aQ j * softCoulomb (1 / √(aw b + aV j)) b ≤ aQ j * softCoulomb (1 / √(aw a + aV j)) a
    exact mul_le_mul_of_nonneg_left ((soft_anti (by positivity) a0 h).trans (softCoulomb_mono _ (by gcongr))) (Q j g).1.le
  have eW (r) : fW 0 r = 1 := rfl
  have eP (r) : fP 0 r = aP 4 + aU r := rfl
  obtain ⟨X, hX, l⟩ := run F i0 (C := fun s => 16 + s * aS s) (by rw [funext eW]; /-> ⊢ Continuous fun x => 1 -/ fun_prop)
    (by simp only [funext eP, aU, soft_eq]
        --> ⊢ Continuous fun x => aP 4 + ∑ x_1 ∈ Finset.range 6, aQ x_1 * softCoulomb (1 / √(aw x + aV x_1)) x
        exact continuous_const.add (continuous_finsetSum _ fun j h => continuous_const.mul (continuous_softCoulomb
          (continuous_const.div (by fun_prop) fun r => (sqrt_pos.2 (add_pos (w0 r) (Q j h).2)).ne') continuous_id)))
    (continuous_const.add (continuous_id.mul (continuous_const.div (by fun_prop) fun r => by have := w0 r; /-> r : ℝ;  this : 0 < aw r  ⊢ √(2 * π * aw r) ≠ 0 -/ positivity)))
    (fun a s b a0 l u => ⟨le_rfl, by simpa [eP] using Um (a0.trans l) u, by simpa [fC] using mul_le_mul u (Sm a0 l) (S0 _) (by linarith)⟩)
    (fun s h => ⟨by rw [eP]; linarith [U0 s], by have := S0 s; positivity, z⟩)
    (fun s h r => by
      --> s : ℝ;  h : s > gR 0 (gN 0);  r : 0 < gR 0 (gN 0)  ⊢ 16 + s * aS s ≤ fP 0 s * s
      have s0 := r.trans h
      --> s0 : 0 < s
      have : 16 / s ≤ 16 / gR 0 (gN 0) := by gcongr
      rw [div_le_iff₀ s0] at this
      --> this : 16 ≤ 16 / gR 0 (gN 0) * s
      rw [eP]; linear_combination this + s * (t + Sm r.le h.le + U0 s)) f p
  --> X : ℝ
  --> hX : Has (fun x => ∑ i, (fW 0 ‖x i - p‖ * (gradSqOf i f.φ x / 2) + (fP 0 ‖x i - p‖ - (16 + ‖x i - p‖ * aS ‖x i - p‖) / ‖x i - p‖) * f.φ x ^ 2)) X
  --> l : 0 ≤ X + trB 0
  have := hX.ae (((f.hT.add f.he).sub ((f.hA p).mul 16)).add (f.hN.mul (eA - trB 0))) (by
    --> ⊢ ∀ᵐ (x : Config 16), ∑ i, (fW 0 ‖x i - p‖ * (gradSqOf i f.φ x / 2) + (fP 0 ‖x i - p‖ - (16 + ‖x i - p‖ * aS ‖x i - p‖) / ‖x i - p‖) * f.φ x ^ 2) ≤ ∑ i, 1 / 2 * gradSqOf i f.φ x + ∑ i, ∑ j < i, 1 / ‖x i - x j‖ * f.φ x ^ 2 - 16 * ∑ i, 1 / ‖x i - p‖ * f.φ x ^ 2 + (eA - trB 0) * f.φ x ^ 2
    filter_upwards [ae_distinct, ae_all_iff.2 fun i : Fin 16 => ae_particle (volume.ae_ne p) i] with x d n
    --> x : Config 16;  d : ∀ (i j : Fin 16), i ≠ j → x i ≠ x j;  n : ∀ (i : Fin 16), x i ≠ p
    have o := (onsager_clouds x (w := fun i => aw ‖x i - p‖) (fun _ => w0 _) (.range 6) aQ (fun _ => p) fun j h => (Q j h).2).trans
      (Finset.sum_le_sum fun i _ => Finset.sum_le_sum fun j h => softCoulomb_le _ (norm_sub_pos_iff.2 (d i j (Finset.mem_Iio.1 h).ne')))
    --> o : ∑ i, (∑ a ∈ Finset.range 6, aQ a * softCoulomb (1 / √(aw ‖x i - p‖ + aV a)) ‖x i - p‖ - 1 / √(2 * π * aw ‖x i - p‖)) - (∑ a ∈ Finset.range 6, ∑ b ∈ Finset.range 6, aQ a * softCoulomb (1 / √(aV a + aV b)) ‖p - p‖ * aQ b) / 2 ≤ ∑ i, ∑ i_1 < i, 1 / ‖x i - x i_1‖
    simp only [add_div, mul_div_cancel_left₀ _ (norm_sub_pos_iff.2 (n _)).ne', eW, eP, aU, aS, eA, soft_eq, div_eq_mul_one_div (16:ℝ), ← Finset.sum_mul,
      Finset.sum_add_distrib, Finset.sum_sub_distrib, ← Finset.mul_sum, ← Finset.sum_div, sub_self, norm_zero, Finset.sum_const, Finset.card_fin, nsmul_eq_mul, Nat.cast_ofNat] at o ⊢
    --> o : ∑ x_1, ∑ a ∈ Finset.range 6, aQ a * softCoulomb (1 / √(aw ‖x x_1 - p‖ + aV a)) ‖x x_1 - p‖ - ∑ x_1, 1 / √(2 * π * aw ‖x x_1 - p‖) - (∑ x ∈ Finset.range 6, ∑ x_1 ∈ Finset.range 6, aQ x * softCoulomb (1 / √(aV x + aV x_1)) 0 * aQ x_1) / 2 ≤ ∑ i, ∑ i_1 < i, 1 / ‖x i - x i_1‖
    --> ⊢ (long)
    linear_combination f.φ x ^ 2 * o)
  --> this : X ≤ f.T + f.ee - 16 * f.A p + (eA - trB 0) * 1
  linarith
@[fun_prop] theorem ww_c : Continuous ww := by unfold ww; fun_prop
theorem ww_s (b : ℝ) (b0 : 0 < b) (h : Space) : Slow fun y : Space => ww (‖y - h‖ / b) :=
  .of_bounded (by fun_prop) 1 fun y => by rw [abs_of_nonneg (ww_nn _)]; /-> ⊢ ww (‖y - h‖ / b) ≤ 1 -/ exact ww_le (by positivity)
def Wf.W (f : Wf) (b : ℝ) (h : Space) : ℝ := ∑ i, ∫ x, ww (‖x i - h‖ / b) / ‖x i - h‖ * f.φ x ^ 2
theorem Wf.hW (f : Wf) {b} (b0 : 0 < b) (h) : Has (fun x => ∑ i, ww (‖x i - h‖ / b) / ‖x i - h‖ * f.φ x ^ 2) (f.W b h) := by
  have := f.t
  --> this : Test f.φ
  exact .sum _ fun i => .of (((Weight.slow_mul (f := fun y : Space => ‖y - h‖⁻¹) (by fun_prop) (ww_s b b0 h)).comp (Onto.apply i)).mul_rapid (by fun_prop)).integrable
theorem hyd (F : Rad.Facts) {e} (he : e < nI) (e0 : e ≠ 0) (f : Wf) {h n o : Space} (hv : VH h n o ≤ hP e 4) (hn : hP e 5 ≤ ‖h - n‖) (ho : hP e 5 ≤ ‖h - o‖) :
    f.W (hP e 0) h ≤ hP e 1 * f.T - hP e 2 * f.A h + 16 * hP e 3 + trB e + ∑ j ∈ Finset.range 9, hC e j * f.Q (hA e j) h n o := by
  obtain ⟨P, Q, t1, t2, t3, z⟩ := (F.2.2.2.1 e he).resolve_left e0
  --> P : ∀ j < 6, 0 < hP e j;  Q : ∀ j < 9, 0 ≤ hC e j ∧ hA e j ≤ (0.99 * hP e 5) ^ 2
  --> t1 : hP e 0 ≤ gR e (gN e);  t2 : hP e 5 ≤ gR e (gN e);  t3 : hP e 2 ≤ hP e 3 * gR e (gN e)
  --> z : 2 * fC e 0 (gR e 0) * gR e 0 ≤ hP e 1
  have b0 := P 0 (by simp); have := P 1 (by simp); have := P 2 (by simp); have := P 3 (by simp); have := P 4 (by simp); have R0 := P 5 (by simp)
  --> b0 : 0 < hP e 0;  this✝² : 0 < hP e 1;  this✝¹ : 0 < hP e 2;  this✝ : 0 < hP e 3;  this : 0 < hP e 4
  --> R0 : 0 < hP e 5
  have Q (j) (h : j ∈ Finset.range 9) := Q j (Finset.mem_range.1 h)
  --> Q : ∀ j ∈ Finset.range 9, 0 ≤ hC e j ∧ hA e j ≤ (0.99 * hP e 5) ^ 2
  have G0 (n r) : 0 ≤ hG e n r := Finset.sum_nonneg fun j h => mul_nonneg (Q j h).1 (pp_nn _ _)
  have Gm (n) {a b} (a0 : 0 ≤ a) (h : a ≤ b) : hG e n b ≤ hG e n a := Finset.sum_le_sum fun j g => by have := (Q j g).1; /-> hv : VH h✝ n✝ o ≤ hP e 4;  hn : hP e 5 ≤ ‖h✝ - n✝‖;  ho : hP e 5 ≤ ‖h✝ - o‖;  n : ℕ;  a b : ℝ;  a0 : 0 ≤ a;  h : a ≤ b;  j : ℕ;  g : j ∈ Finset.range 9;  this : 0 ≤ hC e j  ⊢ hC e j * max (hA e j - b ^ 2) 0 ^ n ≤ hC e j * max (hA e j - a ^ 2) 0 ^ n -/ gcongr
  have Gz (n) {r} (h : 0.99 * hP e 5 ≤ r) : hG e (n+1) r = 0 := Finset.sum_eq_zero fun j g =>
    mul_eq_zero_of_right _ (pp_z n (sub_nonpos.2 ((Q j g).2.trans (by gcongr))))
  have Gc (n) : Continuous (hG e n) := by unfold hG; /-> ⊢ Continuous fun r => ∑ j ∈ Finset.range 9, hC e j * max (hA e j - r ^ 2) 0 ^ n -/ fun_prop
  have Vc : Continuous (hV e) := continuous_const.div (by fun_prop) fun _ => by positivity
  have V0 (r) : 0 ≤ hV e r := by unfold hV; /-> ⊢ 0 ≤ hP e 4 / max (1 - r / hP e 5) 1e-2 -/ positivity
  have eW (r) : fW e r = hP e 1 + hG e 4 r := if_neg e0
  have eP (r) : fP e r = hP e 3 + 6 * hG e 3 r := if_neg e0
  obtain ⟨X, HX, l⟩ := run F he (C := fun s => ww (s / hP e 0) + hX e s s) (by rw [funext eW]; fun_prop) (by rw [funext eP]; fun_prop) (by unfold hX; /-> ⊢ Continuous fun s => ww (s / hP e 0) + (hP e 2 + hG e 4 s + s * (hG e 4 s * hV e s + 12 * s ^ 2 * hG e 2 s)) -/ fun_prop)
    (fun a s b a0 l u => ⟨by simpa [eW] using Gm 4 (a0.trans l) u, by simpa [eP] using Gm 3 (a0.trans l) u, by
      --> a s b : ℝ;  a0 : 0 ≤ a;  l : a ≤ s;  u : s ≤ b  ⊢ ww (s / hP e 0) + hX e s s ≤ fC e a b
      rw [fC, if_neg e0, ← ww_eq (by positivity)]
      --> ⊢ ww (s / hP e 0) + hX e s s ≤ ww (a / hP e 0) + hX e a b
      refine add_le_add (ww_anti (by gcongr)) ?_
      --> ⊢ hX e s s ≤ hX e a b
      have := a0.trans l; have := this.trans u; have := G0 4 s; have := G0 4 a; have := G0 2 s; have := V0 s; have := Gm 4 a0 l; have := Gm 2 a0 l
      --> this✝⁶ : 0 ≤ s;  this✝⁵ : 0 ≤ b;  this✝⁴ : 0 ≤ hG e 4 s;  this✝³ : 0 ≤ hG e 4 a
      --> this✝² : 0 ≤ hG e 2 s;  this✝¹ : 0 ≤ hV e s;  this✝ : hG e 4 s ≤ hG e 4 a;  this : hG e 2 s ≤ hG e 2 a
      have : hV e s ≤ hV e b := by unfold hV; /-> ⊢ hP e 4 / max (1 - s / hP e 5) 1e-2 ≤ hP e 4 / max (1 - b / hP e 5) 1e-2 -/ gcongr
      unfold hX; /-> ⊢ hP e 2 + hG e 4 s + s * (hG e 4 s * hV e s + 12 * s ^ 2 * hG e 2 s) ≤ hP e 2 + hG e 4 a + b * (hG e 4 a * hV e b + 12 * b ^ 2 * hG e 2 a) -/ gcongr⟩)
    (fun s h => ⟨by rw [eP]; linarith [G0 3 s], add_nonneg (ww_nn _) (by have := G0 4 s; have := G0 2 s; have := V0 s; unfold hX; positivity), by rw [eW]; /-> hv : VH h✝ n o ≤ hP e 4;  hn : hP e 5 ≤ ‖h✝ - n‖;  ho : hP e 5 ≤ ‖h✝ - o‖;  s : ℝ;  h : 0 ≤ s  ⊢ 2 * fC e 0 (gR e 0) * gR e 0 ≤ hP e 1 + hG e 4 s -/ linarith [G0 4 s]⟩)
    (fun s h r => by
      --> hv : VH h✝ n o ≤ hP e 4;  hn : hP e 5 ≤ ‖h✝ - n‖;  ho : hP e 5 ≤ ‖h✝ - o‖;  s : ℝ
      --> h : s > gR e (gN e);  r : 0 < gR e (gN e)  ⊢ ww (s / hP e 0) + hX e s s ≤ fP e s * s
      have g : 0.99 * hP e 5 ≤ s := by linarith
      rw [eP, hX, Gz 3 g, Gz 2 g, Gz 1 g, ww_z ((one_le_div b0).2 (by linarith))]
      --> ⊢ 0 + (hP e 2 + 0 + s * (0 * hV e s + 12 * s ^ 2 * 0)) ≤ (hP e 3 + 6 * 0) * s
      linear_combination t3 + hP e 3 * h.le) f h
  --> X : ℝ
  --> HX : Has (fun x => ∑ i, (fW e ‖x i - h‖ * (gradSqOf i f.φ x / 2) + (fP e ‖x i - h‖ - (ww (‖x i - h‖ / hP e 0) + hX e ‖x i - h‖ ‖x i - h‖) / ‖x i - h‖) * f.φ x ^ 2)) X
  --> l : 0 ≤ X + trB e
  have hQ (a) : Has (fun x => ∑ i, (B 4 a h (x i) * (gradSqOf i f.φ x / 2) - (B 4 a h (x i) * Vn (nuc h n o) (x i) + lap (B 4 a h) (x i) / 4) * f.φ x ^ 2)) (f.Q a h n o) := by
    have := f.t; have := (B_1 2 a h).trial; have := B4_t a h
    --> this✝¹ : Test f.φ;  this✝ : Trial (B (2 + 2) a h)
    --> this : ∀ (k : Fin 3), Trial (pd (QM.unit k) (B 4 a h))
    exact .sum _ fun i => .of (by unfold lap; /-> i : Fin 16  ⊢ Integrable (fun x => … - (… + (∑ k, pd (QM.unit k) (pd (QM.unit k) (B 4 a h)) (x i)) / 4) * f.φ x ^ 2) volume -/ fun_prop)
  have near (y : Space) : hG e 4 ‖y - h‖ * (7 / ‖y - n‖ + 8 / ‖y - o‖) ≤ hG e 4 ‖y - h‖ * hV e ‖y - h‖ := by
    rcases le_total (0.99 * hP e 5) ‖y - h‖ with g | g
    --> g : 0.99 * hP e 5 ≤ ‖y - h‖
    · simp [Gz 3 g]
    --> g : ‖y - h‖ ≤ 0.99 * hP e 5
    refine mul_le_mul_of_nonneg_left ?_ (G0 _ _)
    --> ⊢ 7 / ‖y - n‖ + 8 / ‖y - o‖ ≤ hV e ‖y - h‖
    have q : 0.01 ≤ 1 - ‖y - h‖ / hP e 5 := by linarith [(div_le_iff₀ R0).2 g]
    have q0 : 0 < 1 - ‖y - h‖ / hP e 5 := by linarith
    have k {p : Space} (hp : hP e 5 ≤ ‖h - p‖) : 1 / ‖y - p‖ ≤ 1 / ‖h - p‖ / (1 - ‖y - h‖ / hP e 5) := by
      rw [div_div]; refine one_div_le_one_div_of_le (mul_pos (R0.trans_le hp) q0) ?_
      --> ⊢ ‖h - p‖ * (1 - ‖y - h‖ / hP e 5) ≤ ‖y - p‖
      linear_combination norm_sub_le_norm_sub_add_norm_sub h y p + norm_sub_rev h y + ‖y - h‖ * (one_le_div R0).2 hp
    rw [hV, max_eq_left q]; grw [← hv]; unfold VH; /-> ⊢ 7 / ‖y - n‖ + 8 / ‖y - o‖ ≤ (7 / ‖h - n‖ + 8 / ‖h - o‖) / (1 - ‖y - h‖ / hP e 5) -/ linear_combination 7 * k hn + 8 * k ho
  have := (HX.add (f.hW b0 h)).ae ((((f.hT.mul (hP e 1)).sub ((f.hA h).mul (hP e 2))).add (Has.sum .univ fun _ : Fin 16 => f.hN.mul (hP e 3))).add (Has.sum (.range 9) fun j => (hQ (hA e j)).mul (hC e j))) (by
    filter_upwards [ae_all_iff.2 fun i : Fin 16 => ae_particle (volume.ae_ne h) i] with x ne
    --> x : Config 16;  ne : ∀ (i : Fin 16), x i ≠ h  ⊢ (long)
    simp only [Finset.mul_sum]; rw [Finset.sum_comm]
    simp only [← Finset.sum_add_distrib, ← Finset.sum_sub_distrib]
    refine Finset.sum_le_sum fun i _ => ?_
    --> i : Fin 16;  x✝ : i ∈ Finset.univ  ⊢ (long)
    have := near (x i)
    --> this : hG e 4 ‖x i - h‖ * (7 / ‖x i - n‖ + 8 / ‖x i - o‖) ≤ hG e 4 ‖x i - h‖ * hV e ‖x i - h‖
    --> ⊢ (long)
    simp only [eW, eP, hX, add_div _ _ ‖x i - h‖, mul_div_cancel_left₀ _ (norm_sub_pos_iff.2 (ne i)).ne', B_lap]
    simp only [B, pp, hG, Finset.sum_range_succ, Finset.sum_range_zero, Vn, List.map, List.sum_cons, List.sum_nil] at this ⊢
    linear_combination f.φ x ^ 2 * this)
  --> this : X + f.W (hP e 0) h ≤ hP e 1 * f.T - hP e 2 * f.A h + ∑ i, hP e 3 * 1 + ∑ i ∈ Finset.range 9, hC e i * f.Q (hA e i) h n o
  simp only [Finset.sum_const, Finset.card_fin, nsmul_eq_mul, Nat.cast_ofNat] at this
  --> this : X + f.W (hP e 0) h ≤ hP e 1 * f.T - hP e 2 * f.A h + 16 * (hP e 3 * 1) + …
  linarith
end Z
end
end

-- Module Main
def Main.Facts : Prop :=
  (Numerics.«eA» ≤ (429 : ℝ)) ∧
  (∀ «i» : ℕ, «i» < (800 : ℕ) → (((0.54 : ℝ) ≤ (Numerics.«dP» «i» (0 : ℕ))) ∧ (((0 : ℝ) < (Numerics.«dP» «i» (1 : ℕ))) ∧ (((0 : ℝ) < (Numerics.«dP» «i» (2 : ℕ))) ∧ (((0 : ℝ) < (Numerics.«dP» «i» (3 : ℕ))) ∧ (((Numerics.«dl» «i») ≤ ((1 : ℝ) / … (the rest restates the numerics in Lean)
theorem Facts.Rad (h : _root_.Facts) : Rad.Facts :=
  ⟨h.1, h.2.1, h.2.2.1, h.2.2.2.1, h.2.2.2.2.1, h.2.2.2.2.2.1, trivial⟩
theorem Facts.Main (h : _root_.Facts) : Main.Facts :=
  ⟨h.2.2.2.2.2.2.1, h.2.2.2.2.2.2.2.1, h.2.2.2.2.2.2.2.2.1, trivial⟩
section
noncomputable section
namespace Z
open QM Real Set Filter Topology Numerics
theorem bin {x c : ℝ} (h : 0 ≤ x) (c0 : 0 < c) (n : ℕ) (u : x * c < n) : ∃ i < n, (i:ℝ) / c ≤ x ∧ x ≤ (i+1) / c :=
  ⟨⌊x*c⌋₊, (Nat.floor_lt (by positivity)).2 u, (div_le_iff₀ c0).2 (Nat.floor_le (by positivity)), (le_div_iff₀ c0).2 (Nat.lt_floor_add_one _).le⟩
theorem apart {a b R r m : ℝ} (a0 : 0 < a) (b0 : 0 < b) (r0 : 0 ≤ r) (hr : r * R ≤ 1) (t : b ≤ a + R)
    (h : 7 / a + 8 / b ≤ 7 / m + 8 * r / (1 + m * r)) : m ≤ a := by
  by_contra! l
  --> l : a < m  ⊢ False
  have := a0.trans l
  --> this : 0 < m
  have : 7 / m < 7 / a := by gcongr
  have : 8 * r / (1 + m * r) ≤ 8 / b := by rw [div_le_div_iff₀ (by positivity) b0]; /-> ⊢ 8 * r * b ≤ 8 * (1 + m * r) -/ linear_combination 8 * (r * (t + l.le) + hr)
  linarith
theorem top (F : Rad.Facts) (G : Main.Facts) : particles.groundEnergy - E0 < 1.7448 := by
  have H := atom F
  --> H : Atom eA
  have q : ∀ᶠ ε in 𝓝 (0:ℝ), ∀ e ∈ Finset.range nI, ∀ j ∈ Finset.range 9, _ := (eventually_all_finset _).2 fun e _ => (eventually_all_finset _).2 fun j _ =>
    Q_small H (hA e j) (δ := 1e-7 / (|hC e j| + 1)) (by positivity)
  --> q : ∀ᶠ (ε : ℝ) in 𝓝 0, ∀ e ∈ Finset.range nI, ∀ j ∈ Finset.range 9, ∀ (f : Wf) (h n o : Space), Ok h n o → f.T + f.V h n o ≤ E0 + ε → f.Q (hA e j) h n o ≤ 1e-7 / (|hC e j| + 1)
  obtain ⟨ε, e0, q, e1⟩ := (q.and (eventually_le_nhds (show (0:ℝ) < 1e-8 by norm_num))).exists_gt
  --> ε : ℝ;  e0 : 0 < ε
  --> q : ∀ e ∈ Finset.range nI, ∀ j ∈ Finset.range 9, ∀ (f : Wf) (h n o : Space), Ok h n o → f.T + f.V h n o ≤ E0 + ε → f.Q (hA e j) h n o ≤ 1e-7 / (|hC e j| + 1)
  --> e1 : ε ≤ 1e-8
  obtain ⟨f, h, n, o, k, en⟩ := near e0
  --> f : Wf;  h n o : Space;  k : Ok h n o;  en : f.T + f.V h n o ≤ E0 + ε
  have en' : f.T + f.V h n o ≤ E0 + 1e-8 := by linarith
  have v := virial H k en' (s := 1.9999) (by norm_num)
  --> v : 1.9999 * (1.9999 - 1.9999) * f.T ≤ eA - 1.9999 * (VH h n o + 56 / ‖n - o‖ - 1e-4)
  rw [div_eq_mul_one_div] at v
  --> v : 1.9999 * (1.9999 - 1.9999) * f.T ≤ eA - 1.9999 * (VH h n o + 56 * (1 / ‖n - o‖) - 1e-4)
  have r0 : 0 ≤ 1 / ‖n - o‖ := by positivity
  obtain ⟨i, hi, i1, i2⟩ := bin r0 (c := 200) (by norm_num) 800 (by push_cast; /-> ⊢ 1 / ‖n - o‖ * 200 < 800 -/ linarith [G.1, VH0 h n o])
  --> i : ℕ;  hi : i < 800;  i1 : ↑i / 200 ≤ 1 / ‖n - o‖;  i2 : 1 / ‖n - o‖ ≤ (↑i + 1) / 200
  obtain ⟨j, hj, j1, j2⟩ := bin (VH0 h n o) (c := 4) (by norm_num) 860 (by push_cast; /-> ⊢ VH h n o * 4 < 860 -/ linarith [G.1])
  --> j : ℕ;  hj : j < 860;  j1 : ↑j / 4 ≤ VH h n o;  j2 : VH h n o ≤ (↑j + 1) / 4
  have vl : vn i j ≤ VH h n o + 56 * (1 / ‖n - o‖) - 1e-4 := by unfold vn; /-> ⊢ ↑j / 4 + 56 * (↑i / 200) - 1e-4 ≤ VH h n o + 56 * (1 / ‖n - o‖) - 1e-4 -/ linarith
  obtain ⟨A0, b0, p2, p3, dd, al⟩ := G.2.1 i hi
  --> A0 : 0.54 ≤ dP i 0;  b0 : 0 < dP i 1;  p2 : 0 < dP i 2;  p3 : 0 < dP i 3;  dd : dl i ≤ 1 / 2
  --> al : 1 ≤ 2 * co i 0 1 16
  obtain ⟨he, ez, s0, s1, v1, v2, fin⟩ := (G.2.2.1 i hi j hj).resolve_left (by linarith)
  --> he : cE i j < nI;  ez : 0 < cE i j;  s0 : 0 < sc i j;  s1 : sc i j < 1.9999
  --> v1 : (↑j + 1) / 4 ≤ hP (cE i j) 4
  --> v2 : (↑j + 1) / 4 ≤ 7 / hP (cE i j) 5 + 8 * (↑i / 200) / (1 + hP (cE i j) 5 * (↑i / 200))
  --> fin : cost i j (cE i j) ≤ 1.7448
  generalize cE i j = e at he ez v1 v2 fin
  --> e : ℕ;  he : e < nI;  ez : 0 < e;  v1 : (↑j + 1) / 4 ≤ hP e 4
  --> v2 : (↑j + 1) / 4 ≤ 7 / hP e 5 + 8 * (↑i / 200) / (1 + hP e 5 * (↑i / 200))
  --> fin : cost i j e ≤ 1.7448
  have T : f.T ≤ tm i j := (le_div_iff₀ (mul_pos s0 (sub_pos.2 s1))).2 (by linear_combination virial H k en' s0 + sc i j * vl)
  have dn := norm_sub_pos_iff.2 k.1
  --> dn : 0 < ‖h - n‖
  have d0 := norm_sub_pos_iff.2 k.2.1
  --> d0 : 0 < ‖h - o‖
  have rr := (le_div_iff₀ (norm_sub_pos_iff.2 k.2.2)).1 i1
  --> rr : ↑i / 200 * ‖n - o‖ ≤ 1
  have an := apart dn d0 (by positivity) rr (norm_sub_le_norm_sub_add_norm_sub h n o) (j2.trans v2)
  --> an : hP e 5 ≤ ‖h - n‖
  have ao : hP e 5 ≤ ‖h - o‖ := (le_total ‖h - n‖ ‖h - o‖).elim an.trans fun l =>
    apart d0 dn (by positivity) rr (norm_sub_rev o n ▸ norm_sub_le_norm_sub_add_norm_sub h o n)
      (le_trans (by unfold VH; linear_combination one_div_le_one_div_of_le d0 l) (j2.trans v2))
  have W := hyd F he ez.ne' f (j2.trans v1) an ao
  --> W : f.W (hP e 0) h ≤ hP e 1 * f.T - hP e 2 * f.A h + 16 * hP e 3 + trB e + ∑ j ∈ Finset.range 9, hC e j * f.Q (hA e j) h n o
  obtain ⟨P, C, -⟩ := (F.2.2.2.1 e he).resolve_left ez.ne'
  --> P : ∀ j < 6, 0 < hP e j;  C : ∀ j < 9, 0 ≤ hC e j ∧ hA e j ≤ (0.99 * hP e 5) ^ 2
  have Q : ∑ j ∈ Finset.range 9, hC e j * f.Q (hA e j) h n o ≤ ∑ _j ∈ Finset.range 9, (1e-7:ℝ) := Finset.sum_le_sum fun j g => by
    --> hj : j✝ < 860;  j1 : ↑j✝ / 4 ≤ VH h n o;  j2 : VH h n o ≤ (↑j✝ + 1) / 4
    --> vl : vn i j✝ ≤ VH h n o + 56 * (1 / ‖n - o‖) - 1e-4;  s0 : 0 < sc i j✝;  s1 : sc i j✝ < 1.9999
    --> v1 : (↑j✝ + 1) / 4 ≤ hP e 4
    --> v2 : (↑j✝ + 1) / 4 ≤ 7 / hP e 5 + 8 * (↑i / 200) / (1 + hP e 5 * (↑i / 200))
    --> fin : cost i j✝ e ≤ 1.7448;  T : f.T ≤ tm i j✝;  g : j ∈ Finset.range 9
    --> ⊢ hC e j * f.Q (hA e j) h n o ≤ 1e-7
    have c := (C j (Finset.mem_range.1 g)).1
    --> c : 0 ≤ hC e j
    grw [q e (Finset.mem_range.2 he) j g f h n o k en]
    --> ⊢ hC e j * (1e-7 / (|hC e j| + 1)) ≤ 1e-7
    rw [abs_of_nonneg c, ← mul_div_assoc, div_le_iff₀ (by positivity)]; /-> ⊢ hC e j * 1e-7 ≤ 1e-7 * (hC e j + 1) -/ linarith
  rw [Finset.sum_const, Finset.card_range, nsmul_eq_mul, Nat.cast_ofNat] at Q
  --> Q : ∑ j ∈ Finset.range 9, hC e j * f.Q (hA e j) h n o ≤ 9 * 1e-7
  obtain ⟨d, dA, fn, fo, dk⟩ := geo k.2.2 A0
  --> d : Df;  dA : d.A = dP i 0;  fn : d.f n = aa;  fo : d.f o = aa - 1
  --> dk : ‖d.κ‖ = |arcsin (aa / dP i 0) - arcsin ((aa - 1) / dP i 0)| * (1 / ‖n - o‖)
  have hk : ‖d.κ‖ ≤ kk i := dk.trans_le (mul_le_mul_of_nonneg_left i2 (abs_nonneg _))
  have hd : |d.A| * ‖d.κ‖ * dP i 1 ≤ dl i := by rw [dA, dl]; /-> ⊢ |dP i 0| * ‖d.κ‖ * dP i 1 ≤ |dP i 0| * kk i * dP i 1 -/ gcongr
  obtain ⟨χ, hχ⟩ := bump b0
  --> χ : Space → ℝ;  hχ : Bump (dP i 1) χ
  have U := upper f k d hχ (P 0 (by simp)) (hd.trans dd) fn fo (f.hW (P 0 (by simp)) h) (α := co i 0) (β := co i 1) fun a y s p => by
    --> a : Fin 17;  y : Space;  s : ℝ;  p : Space
    --> ⊢ ∫ (u : Space), χ u ^ 2 * K1 d a u y s p ≤ co i 0 (ms a) (nn a) * ‖p‖ ^ 2 + co i 1 (ms a) (nn a) * s ^ 2
    have := ms_pos a
    --> this : 0 < ms a
    refine (kin_avg d hχ dd (fun u hu => (τ_le d hu).trans hd) hk p2 p3 (by unfold nn cM; positivity) (by unfold nn cμ; positivity) y s p).trans_eq ?_
    rw [dA]; rfl
  --> U : particles.groundEnergy ≤ 1e-6 + cμ * (114 / 7 / dP i 1 ^ 2) + 2 * co i 0 1 16 * f.T + 16 * co i 1 1 16 + co i 0 5496.92154 1 * (114 / 7 / hP e 0 ^ 2) + co i 1 5496.92154 1 + f.V h n o + f.W (hP e 0) h
  have a := mul_le_mul_of_nonneg_left T (show 0 ≤ 2 * co i 0 1 16 - 1 + hP e 1 by linarith [P 1 (by simp)])
  --> a : (2 * co i 0 1 16 - 1 + hP e 1) * f.T ≤ (2 * co i 0 1 16 - 1 + hP e 1) * tm i j
  have b := mul_le_mul_of_nonneg_left (j1.trans (VH_le H k en')) (P 2 (by simp)).le
  --> b : hP e 2 * (↑j / 4) ≤ hP e 2 * (f.A h + 1e-4)
  unfold cost at fin; unfold cμ at U
  --> fin : (1 / 51038 + 1 / 58298) * (114 / 7 / dP i 1 ^ 2) + 16 * co i 1 1 16 + co i 0 5496.92154 1 * (114 / 7 / hP e 0 ^ 2) + co i 1 5496.92154 1 + (2 * co i 0 1 16 - 1 + hP e 1) * tm i j - hP e 2 * (↑j / 4 - 1e-4) + 16 * hP e 3 + trB e + 1e-5 ≤ 1.7448
  --> U : particles.groundEnergy ≤ 1e-6 + (1 / 51038 + 1 / 58298) * (114 / 7 / dP i 1 ^ 2) + 2 * co i 0 1 16 * f.T + 16 * co i 1 1 16 + … + co i 1 5496.92154 1 + f.V h n o + f.W (hP e 0) h
  linear_combination a + b + U + fin + Q + W + en'
end Z
theorem main : Facts → Claim (0) ∧ ¬Claim (1.7448) := fun h =>
  ⟨sub_nonneg.2 (Z.lower (Z.atom h.Rad)), not_le.2 (Z.top h.Rad h.Main)⟩
end
end
```
